# One negative kaon, one antiproton and three deuterons: contact: bounds proved in Lean

## Problem

I want rigorous lower and upper bounds on the contact density, the mean of δ³(r) in bohr⁻³, where r is the separation of the antiproton and any one deuteron, in the ground state of one negative kaon, one antiproton and three deuterons. The Hamiltonian is the nonrelativistic Coulomb one for point charges, with no other interaction. All the particles move, and the Lean file below gives their masses in electron masses. Each deuteron is a boson of spin 1. Any total spin is allowed: the file shares identical particles evenly among their spin projections, which loses no energy level.

## Result

The exact value is between 0 and 674169059.

## The claim in Lean 4

```lean
import Mathlib

open MeasureTheory

abbrev Space := EuclideanSpace ℝ (Fin 3)

/-- `N` quantum particles: their masses, their potential energy, and a condition on their wave function. -/
structure Particles (N : ℕ) where
  mass : Fin N → ℝ
  potential : (Fin N → Space) → ℝ
  Allowed : ((Fin N → Space) → ℝ) → Prop

def Particles.IsState {N : ℕ} (S : Particles N) (ψ : (Fin N → Space) → ℝ) : Prop :=
  ContDiff ℝ (⊤ : ℕ∞) ψ ∧ HasCompactSupport ψ ∧ S.Allowed ψ ∧ ∫ x, ψ x ^ 2 = 1

noncomputable def kinetic {N : ℕ} (mass : Fin N → ℝ) (ψ : (Fin N → Space) → ℝ)
    (x : Fin N → Space) : ℝ :=
  ∑ i, ∑ k, fderiv ℝ ψ x (Pi.single i (EuclideanSpace.single k 1)) ^ 2 / (2 * mass i)

noncomputable def Particles.energy {N : ℕ} (S : Particles N) (ψ : (Fin N → Space) → ℝ) : ℝ :=
  ∫ x, (kinetic S.mass ψ x + S.potential x * ψ x ^ 2)

noncomputable def Particles.groundEnergy {N : ℕ} (S : Particles N) : ℝ :=
  sInf (S.energy '' {ψ | S.IsState ψ})

/-- The Pauli principle for electrons, of which the first `up` have spin up and the rest spin down. -/
def Pauli {N : ℕ} (up : ℕ) (ψ : (Fin N → Space) → ℝ) : Prop :=
  ∀ i j : Fin N, i ≠ j → (i.val < up ↔ j.val < up) → ∀ x, ψ (x ∘ Equiv.swap i j) = -ψ x

/-- The Coulomb energy of electrons at `x`, among nuclei given as (charge, position). -/
noncomputable def coulomb {N : ℕ} (nuclei : List (ℝ × Space)) (x : Fin N → Space) : ℝ :=
  ∑ i, ((∑ j ∈ Finset.Iio i, 1 / ‖x i - x j‖) - (nuclei.map fun n => n.1 / ‖x i - n.2‖).sum)

/-- The Coulomb repulsion of the nuclei, with each pair counted once. -/
noncomputable def nuclearRepulsion : List (ℝ × Space) → ℝ
  | [] => 0
  | n :: rest => (rest.map fun m => n.1 * m.1 / ‖n.2 - m.2‖).sum + nuclearRepulsion rest

/-- `N` electrons, `up` of them with spin up, among fixed nuclei. -/
noncomputable def molecule (N up : ℕ) (nuclei : List (ℝ × Space)) : Particles N where
  mass _ := 1
  potential x := coulomb nuclei x + nuclearRepulsion nuclei
  Allowed := Pauli up

/-- The same particles, with a further condition on their wave function. -/
def Particles.restrict {N : ℕ} (S : Particles N) (P : ((Fin N → Space) → ℝ) → Prop) : Particles N :=
  { S with Allowed := fun ψ => S.Allowed ψ ∧ P ψ }

/-- The same particles, with `V` added to their potential energy. -/
def Particles.perturb {N : ℕ} (S : Particles N) (V : (Fin N → Space) → ℝ) : Particles N :=
  { S with potential := fun x => S.potential x + V x }

/-- The energy levels, by the min-max principle. They are counted from 0, with multiplicity. -/
noncomputable def Particles.level {N : ℕ} (S : Particles N) (k : ℕ) : ℝ :=
  sInf {E | ∃ ψ : Fin (k + 1) → (Fin N → Space) → ℝ, ∀ c : Fin (k + 1) → ℝ, ∑ a, c a ^ 2 = 1 →
    S.IsState (∑ a, c a • ψ a) ∧ S.energy (∑ a, c a • ψ a) ≤ E}

noncomputable def mean {N : ℕ} (f ψ : (Fin N → Space) → ℝ) : ℝ :=
  ∫ x, f x * ψ x ^ 2

/-- The value of `A` in the ground state, or its least value if there are several: the lower limit of
`A ψ` as the energy of `ψ` tends to the lowest. -/
noncomputable def Particles.groundValue {N : ℕ} (S : Particles N) (A : ((Fin N → Space) → ℝ) → ℝ) : ℝ :=
  sSup {a | ∃ ε > 0, ∀ ψ, S.IsState ψ → S.energy ψ ≤ S.groundEnergy + ε → a ≤ A ψ}

/-- Moving point charges, among any fixed nuclei. Particles with the same label are identical and have
the same spin projection. They are bosons if that label is in `bosons`, and otherwise fermions. -/
noncomputable def moving (N : ℕ) (mass charge : Fin N → ℝ) (label : Fin N → ℕ) (bosons : List ℕ)
    (fixed : List (ℝ × Space)) : Particles N where
  mass := mass
  potential x := (∑ i, ((∑ j ∈ Finset.Iio i, charge i * charge j / ‖x i - x j‖) +
    (fixed.map fun n => charge i * n.1 / ‖x i - n.2‖).sum)) + nuclearRepulsion fixed
  Allowed ψ := ∀ i j, i ≠ j → label i = label j →
    ∀ x, ψ (x ∘ Equiv.swap i j) = if label i ∈ bosons then ψ x else -ψ x

/-- The mean of δ³(xᵢ - xⱼ) in the ground state, as the limit of ever narrower normalised Gaussians. -/
noncomputable def Particles.pairContact {N : ℕ} (S : Particles N) (i j : Fin N) : ℝ :=
  Filter.limsup (fun a : ℝ => S.groundValue (mean fun x =>
    Real.sqrt (a / Real.pi) ^ 3 * Real.exp (-a * ‖x i - x j‖ ^ 2))) Filter.atTop

noncomputable def particles : Particles 5 :=
  moving 5
    (mass := ![966.1, 1836.15267, 3670.48297, 3670.48297, 3670.48297])
    (charge := ![-1, -1, 1, 1, 1])
    (label := ![0, 1, 2, 3, 4])
    (bosons := []) (fixed := [])

noncomputable def quantity : ℝ :=
  particles.pairContact 1 4

def Claim (bound : ℝ) : Prop :=
  bound ≤ quantity
```

No numerical facts are assumed, so `Facts` below is just `True`.

## Proof

Comments that start with `-->` or `/->` are Lean's own output: what is new in the first goal and its hypotheses before the next tactic, apart from very long entries. In them, … is a subterm that hasn't changed since that goal or hypothesis was last shown.

```lean
-- Left out here: 827 repetitive declarations (Config, unit, unitOf, …, trial_internal).
section
namespace Z
def pe : List ℤ → ℝ → ℝ | [],_ => 0 | a::p,x => a+x*pe p x
noncomputable section
def sn (m n:ℕ) : ℤ := Bool.rec (Int.ofNat (Nat.sub m (Nat.succ n))) (Int.negSucc (Nat.sub n m)) (Nat.ble m n)
lemma sn_e (m n) : sn m n=m-n-1 := by
 unfold sn; cases h:Nat.ble m n
 · have : ¬m ≤ n := by rw [←Nat.ble_eq,h]; simp
   show ((m-(n+1):ℕ):ℤ)=_; omega
 · have := Nat.le_of_ble_eq_true h
   show Int.negSucc (n-m)=_; omega
def ia (a b:ℤ) : ℤ := Int.rec (fun m => Int.rec (fun n => Int.ofNat (Nat.add m n)) (fun n => sn m n) b) (fun m => Int.rec (fun n => sn n m) (fun n => Int.negSucc (Nat.succ (Nat.add m n))) b) a
def im (a b:ℤ) : ℤ := Int.rec (fun m => Int.rec (fun n => Int.ofNat (Nat.mul m n)) (fun n => sn 1 (Nat.mul m n.succ)) b) (fun m => Int.rec (fun n => sn 1 (Nat.mul m.succ n)) (fun n => Int.ofNat (Nat.mul m.succ n.succ)) b) a
lemma ia_e (a b) : ia a b=a+b := by
 rcases a with a|a <;> rcases b with b|b <;> simp only [ia,sn_e] <;> simp [Int.negSucc_eq] <;> ring
lemma im_e (a b) : im a b=a*b := by
 rcases a with a|a <;> rcases b with b|b <;> simp only [im,sn_e] <;> simp [Int.negSucc_eq] <;> ring
def pa (p:List ℤ) : List ℤ → List ℤ := List.rec (fun q => q) (fun a p f q => List.rec (a::p) (fun b q _ => ia a b::f q) q) p
def ps (c:ℤ) (p:List ℤ) : List ℤ := List.rec [] (fun a _ f => im c a::f) p
def pm (p q:List ℤ) : List ℤ := List.rec [] (fun a _ f => pa (ps a q) (Int.ofNat 0::f)) p
@[simp] lemma pa_e (p q x) : pe (pa p q) x = pe p x+pe q x := by
 induction p generalizing q with
 --> ⊢ pe (pa [] q) x = pe [] x + pe q x
 | nil => simp [pa,pe]
 | cons a p ih =>
  --> a : ℤ;  ih : ∀ (q : List ℤ), pe (pa p q) x = pe p x + pe q x
  --> ⊢ pe (pa (a :: p) q) x = pe (a :: p) x + pe q x
  cases q with
  --> ⊢ pe (pa (a :: p) []) x = pe (a :: p) x + pe [] x
  | nil => simp [pa,pe]
  --> b : ℤ  ⊢ pe (pa (a :: p) (b :: q)) x = pe (a :: p) x + pe (b :: q) x
  | cons b q => show pe (ia a b::pa p q) x=_; simp [pe,ih,ia_e]; /-> ⊢ ↑a + ↑b + x * (pe p x + pe q x) = ↑a + x * pe p x + (↑b + x * pe q x) -/ ring
@[simp] lemma ps_e (c p x) : pe (ps c p) x = c*pe p x := by
 induction p <;> simp_all [ps,pe,im_e]; /-> tail_ih✝ : pe (List.rec [] (fun a x f => c * a :: f) tail✝) x = ↑c * pe tail✝ x  ⊢ ↑c * ↑head✝ + x * (↑c * pe tail✝ x) = ↑c * (↑head✝ + x * pe tail✝ x) -/ ring
@[simp] lemma pm_e (p q x) : pe (pm p q) x = pe p x*pe q x := by
 induction p <;> simp_all [pm,pe]; /-> head✝ : ℤ;  tail_ih✝ : pe (List.rec [] (fun a x f => pa (ps a q) (0 :: f)) tail✝) x = pe tail✝ x * pe q x  ⊢ ↑head✝ * pe q x + x * (pe tail✝ x * pe q x) = (↑head✝ + x * pe tail✝ x) * pe q x -/ ring
def sh (p:List ℤ) : List ℤ := List.rec [] (fun a _ q => pa q (a::ps (Int.ofNat 2) q)) p
lemma sh_e (p x) : pe (sh p) x = pe p (1+2*x) := by
 induction p <;> simp_all [sh,pe]; /-> head✝ : ℤ;  tail_ih✝ : pe (List.rec [] (fun a x q => pa q (a :: ps 2 q)) tail✝) x = pe tail✝ (1 + 2 * x)  ⊢ pe tail✝ (1 + 2 * x) + (↑head✝ + x * (2 * pe tail✝ (1 + 2 * x))) = ↑head✝ + (1 + 2 * x) * pe tail✝ (1 + 2 * x) -/ ring
lemma ap_e (p) (a:ℤ) (x) : pe (p++[a]) x = pe p x+a*x^p.length := by
 induction p <;> simp [pe, *]; ring
lemma rv_e (p:List ℤ) (x:ℝ) (h:x≠0) : x*pe p.reverse x = x^p.length*pe p x⁻¹ := by
 induction p with
 | nil => simp [pe]
 | cons a p ih => simp [pe,ap_e,mul_add,ih,pow_succ]; field_simp; ring
def nn (p:List ℤ) := p.all (0 ≤ ·)
lemma nn_e {p x} (h:nn p) (hx:0 ≤ x) : 0 ≤ pe p x := by
 induction p with
 --> h : nn [] = true  ⊢ 0 ≤ pe [] x
 | nil => simp [pe]
 | cons a p ih =>
  --> a : ℤ;  ih : nn p = true → 0 ≤ pe p x;  h : nn (a :: p) = true  ⊢ 0 ≤ pe (a :: p) x
  simp only [nn,List.all_cons,Bool.and_eq_true,decide_eq_true_eq] at h
  --> h : 0 ≤ a ∧ (p.all fun x => decide (0 ≤ x)) = true
  exact add_nonneg (by exact_mod_cast h.1) (mul_nonneg hx (ih h.2))
def po : ℕ → List ℤ → List ℤ → Bool
 | 0,_,_ => false
 | n+1,p,q => nn p || nn q || ((decide (0 ≤ p.sum) || decide (0 ≤ q.sum)) && po n (sh p) (sh q) && po n (sh p.reverse) (sh q.reverse))
lemma po_e (n p q x) (h:po n p q) (hx:0<x) : 0 ≤ pe p x ∨ 0 ≤ pe q x := by
 induction n generalizing p q x with
 --> h : po 0 p q = true
 | zero => simp [po] at h
 | succ n ih =>
  --> ih : ∀ (p q : List ℤ) (x : ℝ), po n p q = true → 0 < x → 0 ≤ pe p x ∨ 0 ≤ pe q x
  --> h : po (n + 1) p q = true
  simp only [po,Bool.or_eq_true,Bool.and_eq_true,decide_eq_true_eq] at h
  --> h : (nn p = true ∨ nn q = true) ∨ ((0 ≤ p.sum ∨ 0 ≤ q.sum) ∧ po n (sh p) (sh q) = true) ∧ po n (sh p.reverse) (sh q.reverse) = true
  rcases h with (h|h)|⟨⟨h,a⟩,b⟩
  --> h : nn p = true
  · exact .inl (nn_e h hx.le)
  --> h : nn q = true
  · exact .inr (nn_e h hx.le)
  --> b : po n (sh p.reverse) (sh q.reverse) = true;  h : 0 ≤ p.sum ∨ 0 ≤ q.sum
  --> a : po n (sh p) (sh q) = true
  rcases lt_trichotomy x 1 with k|rfl|k
  --> k : x < 1
  · have l := (one_lt_inv₀ hx).2 k
    --> l : 1 < x⁻¹
    have u (p:List ℤ) (h:0 ≤ pe (sh p.reverse) ((x⁻¹-1)/2)) : 0 ≤ pe p x := by
     rw [sh_e,show 1+2*((x⁻¹-1)/2)=x⁻¹ by ring] at h
     --> h : 0 ≤ pe p.reverse x⁻¹
     have := mul_nonneg (inv_pos.2 hx).le h
     --> this : 0 ≤ x⁻¹ * pe p.reverse x⁻¹
     rwa [rv_e _ _ (by positivity),inv_inv,mul_nonneg_iff_of_pos_left (by positivity)] at this
    exact (ih _ _ _ b (by linarith)).imp (u p) (u q)
  --> hx : 0 < 1  ⊢ 0 ≤ pe p 1 ∨ 0 ≤ pe q 1
  · have u (p:List ℤ) : pe p 1=(p.sum:ℤ) := by induction p <;> simp_all [pe]
    rw [u,u]; /-> ⊢ 0 ≤ ↑p.sum ∨ 0 ≤ ↑q.sum -/ exact h.imp Int.cast_nonneg Int.cast_nonneg
  --> k : 1 < x
  · simpa only [sh_e,show 1+2*((x-1)/2)=x by ring] using ih _ _ ((x-1)/2) a (by linarith)
inductive Ex | c (a:ℤ) | X | t (m n:ℕ) | add (a b:Ex) | mul (a b:Ex)
noncomputable def ev : Ex → ℝ → ℝ
 | .c a,_ => a | .X,x => x | .t m n,x => (m+1+n*x)⁻¹
 | .add a b,x => ev a x+ev b x | .mul a b,x => ev a x*ev b x
instance : Add Ex := ⟨.add⟩
instance : Mul Ex := ⟨.mul⟩
instance : Sub Ex := ⟨fun a b => .add a (.mul (.c (-1)) b)⟩
def C (q:ℚ) : Ex := .mul (.c q.num) (.t (q.den-1) 0)
@[simp] lemma ev_add (a b x) : ev (a+b) x=ev a x+ev b x := rfl
@[simp] lemma ev_mul (a b x) : ev (a*b) x=ev a x*ev b x := rfl
@[simp] lemma ev_X (x) : ev .X x=x := rfl
@[simp] lemma ev_sub (a b x) : ev (a-b) x=ev a x-ev b x := by
 show ev a x+((-1:ℤ):ℝ)*ev b x=_; push_cast; /-> ⊢ ev a x + -1 * ev b x = ev a x - ev b x -/ ring
@[simp] lemma ev_C (q x) : ev (C q) x=q := by
 simp [C,ev,Nat.cast_sub q.den_pos,Rat.cast_def,div_eq_mul_inv]
abbrev Dn := List (ℕ×ℕ)
def de (d:Dn) (x:ℝ) : ℝ := (d.map fun a:ℕ×ℕ => (a.1+1+a.2*x:ℝ)).prod
lemma de_p (d) {x} (h:0 ≤ x) : 0<de d x := List.prod_pos (by
 --> ⊢ ∀ a ∈ List.map (fun a => ↑a.1 + 1 + ↑a.2 * x) d, 0 < a
 intro a ha; obtain ⟨b,_,rfl⟩ := List.mem_map.1 ha; /-> b : ℕ × ℕ;  left✝ : b ∈ d;  ha : ↑b.1 + 1 + ↑b.2 * x ∈ List.map (fun a => ↑a.1 + 1 + ↑a.2 * x) d  ⊢ 0 < ↑b.1 + 1 + ↑b.2 * x -/ positivity)
lemma de_a (a b x) : de (a++b) x=de a x*de b x := by simp [de]
def dm : Dn → List ℤ → List ℤ
 | [],p => p | a::d,p => if a.2=0 then ps (a.1+1) (dm d p) else pm [a.1+1,a.2] (dm d p)
lemma dm_e (d p x) : pe (dm d p) x=de d x*pe p x := by
 fun_induction dm d p <;> simp_all [de,pe,-mul_eq_mul_left_iff] <;> ring
def fr : Ex → List ℤ × Dn
 | .c a => ([a],[]) | .X => ([0,1],[]) | .t m n => ([1],[(m,n)])
 | .add a b => match fr a,fr b with
   | (p,d),(q,e) => (pa (dm (e.diff d) p) (dm (d.diff e) q),d++e.diff d)
 | .mul a b => match fr a,fr b with | (p,d),(q,e) => (pm p q,d++e)
lemma fr_e (e) {x} (h:0 ≤ x) : pe (fr e).1 x=ev e x*de (fr e).2 x := by
 induction e with
 --> a : ℤ  ⊢ pe (fr (Ex.c a)).1 x = ev (Ex.c a) x * de (fr (Ex.c a)).2 x
 | c a => simp [fr,pe,ev,de]
 --> ⊢ pe (fr Ex.X).1 x = ev Ex.X x * de (fr Ex.X).2 x
 | X => simp [fr,pe,ev,de]
 --> m n : ℕ  ⊢ pe (fr (Ex.t m n)).1 x = ev (Ex.t m n) x * de (fr (Ex.t m n)).2 x
 | t m n => simp [fr,pe,ev,de]; /-> ⊢ 1 = (↑m + 1 + ↑n * x)⁻¹ * (↑m + 1 + ↑n * x) -/ field_simp
 --> a b : Ex;  i : pe (fr a).1 x = ev a x * de (fr a).2 x;  j : pe (fr b).1 x = ev b x * de (fr b).2 x
 --> ⊢ pe (fr (a.mul b)).1 x = ev (a.mul b) x * de (fr (a.mul b)).2 x
 | mul a b i j => simp only [fr,pm_e,i,j,de_a,ev]; /-> ⊢ ev a x * de (fr a).2 x * (ev b x * de (fr b).2 x) = ev a x * ev b x * (de (fr a).2 x * de (fr b).2 x) -/ ring
 | add a b i j =>
  --> a b : Ex;  i : pe (fr a).1 x = ev a x * de (fr a).2 x;  j : pe (fr b).1 x = ev b x * de (fr b).2 x
  --> ⊢ pe (fr (a.add b)).1 x = ev (a.add b) x * de (fr (a.add b)).2 x
  have k (d e:Dn) : de (d++e.diff d) x=de (e++d.diff e) x := by
   refine (List.Perm.map _ (List.perm_iff_count.2 fun a => ?_)).prod_eq
   --> i : pe (fr a✝).1 x = ev a✝ x * de (fr a✝).2 x;  a : ℕ × ℕ
   --> ⊢ List.count a (d ++ List.diff e d) = List.count a (e ++ List.diff d e)
   simp [List.count_diff]; /-> ⊢ List.count a d + (List.count a e - List.count a d) = List.count a e + (List.count a d - List.count a e) -/ omega
  simp only [fr,pa_e,dm_e,i,j,de_a,ev] at k ⊢
  --> k : ∀ (d e : Dn), de d x * de (List.diff e d) x = de e x * de (List.diff d e) x
  --> ⊢ de (List.diff (fr b).2 (fr a).2) x * (ev a x * de (fr a).2 x) + de (List.diff (fr a).2 (fr b).2) x * (ev b x * de (fr b).2 x) = (ev a x + ev b x) * (de (fr a).2 x * de (List.diff (fr b).2 (fr a).2) x)
  linear_combination ev b x*k (fr b).2 (fr a).2
def ck2 (a b:Ex) := po 70 (fr a).1 (fr b).1
def ck (a:Ex) := ck2 a (C (-1))
lemma ck2_e {a b x} (h:ck2 a b) (hx:0<x) : 0 ≤ ev a x ∨ 0 ≤ ev b x := by
 simpa only [fr_e _ hx.le,mul_nonneg_iff_of_pos_right (de_p _ hx.le)] using po_e _ _ _ x h hx
lemma ck_e {a x} (h:ck a) (hx:0<x) : 0 ≤ ev a x := (ck2_e h hx).resolve_right (by simp)
def cn : Ex → Bool
 | .c _ => true | .X => false | .t _ n => n==0 | .add a b | .mul a b => cn a && cn b
def D : Ex → Ex
 | .c _ => .c 0 | .X => .c 1 | .t m n => if n=0 then .c 0 else .c (-n)*.t m n*.t m n
 | .add a b => D a+D b | .mul a b => if cn a then a*D b else D a*b+a*D b
lemma cn_e (e x) (h:cn e) : ev (D e) x=0 := by induction e <;> simp_all [cn,D,ev]
lemma D_e (e) {x} (h:0 ≤ x) : HasDerivAt (ev e) (ev (D e) x) x := by
 induction e with
 --> a : ℤ  ⊢ HasDerivAt (ev (Ex.c a)) (ev (D (Ex.c a)) x) x
 | c a => exact (hasDerivAt_const x (a:ℝ)).congr_deriv (by simp [D,ev])
 --> ⊢ HasDerivAt (ev Ex.X) (ev (D Ex.X) x) x
 | X => exact (hasDerivAt_id x).congr_deriv (by simp [D,ev])
 | t m n =>
  --> m n : ℕ  ⊢ HasDerivAt (ev (Ex.t m n)) (ev (D (Ex.t m n)) x) x
  refine ((((hasDerivAt_id' x).const_mul (n:ℝ)).const_add (m+1:ℝ)).inv (by positivity)).congr_deriv ?_
  --> ⊢ -(↑n * 1) / (↑m + 1 + ↑n * x) ^ 2 = ev (D (Ex.t m n)) x
  by_cases k:n=0 <;> simp [D,ev,k]; /-> k : ¬n = 0  ⊢ -↑n / (↑m + 1 + ↑n * x) ^ 2 = -(↑n * (↑m + 1 + ↑n * x)⁻¹ * (↑m + 1 + ↑n * x)⁻¹) -/ field_simp
 --> a b : Ex;  i : HasDerivAt (ev a) (ev (D a) x) x;  j : HasDerivAt (ev b) (ev (D b) x) x
 --> ⊢ HasDerivAt (ev (a.add b)) (ev (D (a.add b)) x) x
 | add a b i j => exact i.add j
 | mul a b i j =>
  --> a b : Ex;  i : HasDerivAt (ev a) (ev (D a) x) x;  j : HasDerivAt (ev b) (ev (D b) x) x
  --> ⊢ HasDerivAt (ev (a.mul b)) (ev (D (a.mul b)) x) x
  refine (i.mul j).congr_deriv ?_
  --> ⊢ ev (D a) x * ev b x + ev a x * ev (D b) x = ev (D (a.mul b)) x
  by_cases k:cn a <;> simp [D,k,cn_e]
@[fun_prop] lemma ev_m (e) : Measurable (ev e) := by
 show Measurable fun x => ev e x
 induction e <;> simp only [ev] <;> fun_prop
def bd : Ex → Bool
 | .X => false | .add a b | .mul a b => bd a && bd b | _ => true
lemma bd_e {e} (h:bd e) : ∃ c, ∀ x, 0 ≤ x → |ev e x| ≤ c := by
 induction e with
 --> a : ℤ;  h : bd (Ex.c a) = true  ⊢ ∃ c, ∀ (x : ℝ), 0 ≤ x → |ev (Ex.c a) x| ≤ c
 | c a => exact ⟨|(a:ℝ)|,fun _ _ => le_rfl⟩
 --> h : bd Ex.X = true  ⊢ ∃ c, ∀ (x : ℝ), 0 ≤ x → |ev Ex.X x| ≤ c
 | X => simp [bd] at h
 | t m n =>
  --> m n : ℕ;  h : bd (Ex.t m n) = true  ⊢ ∃ c, ∀ (x : ℝ), 0 ≤ x → |ev (Ex.t m n) x| ≤ c
  refine ⟨1,fun x hx => ?_⟩
  --> x : ℝ;  hx : 0 ≤ x  ⊢ |ev (Ex.t m n) x| ≤ 1
  rw [ev,abs_of_pos (by positivity)]; apply inv_le_one_of_one_le₀
  --> ⊢ 1 ≤ ↑m + 1 + ↑n * x
  linarith [show (0:ℝ) ≤ m+n*x by positivity]
 | add a b i j =>
  --> a b : Ex;  i : bd a = true → ∃ c, ∀ (x : ℝ), 0 ≤ x → |ev a x| ≤ c
  --> j : bd b = true → ∃ c, ∀ (x : ℝ), 0 ≤ x → |ev b x| ≤ c;  h : bd (a.add b) = true
  --> ⊢ ∃ c, ∀ (x : ℝ), 0 ≤ x → |ev (a.add b) x| ≤ c
  simp [bd] at h; obtain ⟨c,i⟩ := i h.1; obtain ⟨d,j⟩ := j h.2
  --> h : bd a = true ∧ bd b = true;  c : ℝ;  i : ∀ (x : ℝ), 0 ≤ x → |ev a x| ≤ c;  d : ℝ
  --> j : ∀ (x : ℝ), 0 ≤ x → |ev b x| ≤ d
  exact ⟨c+d,fun x h => (abs_add_le _ _).trans (add_le_add (i x h) (j x h))⟩
 | mul a b i j =>
  --> a b : Ex;  i : bd a = true → ∃ c, ∀ (x : ℝ), 0 ≤ x → |ev a x| ≤ c
  --> j : bd b = true → ∃ c, ∀ (x : ℝ), 0 ≤ x → |ev b x| ≤ c;  h : bd (a.mul b) = true
  --> ⊢ ∃ c, ∀ (x : ℝ), 0 ≤ x → |ev (a.mul b) x| ≤ c
  simp [bd] at h; obtain ⟨c,i⟩ := i h.1; obtain ⟨d,j⟩ := j h.2
  --> h : bd a = true ∧ bd b = true;  c : ℝ;  i : ∀ (x : ℝ), 0 ≤ x → |ev a x| ≤ c;  d : ℝ
  --> j : ∀ (x : ℝ), 0 ≤ x → |ev b x| ≤ d
  exact ⟨c*d,fun x h => (abs_mul _ _).trans_le (mul_le_mul (i x h) (j x h) (abs_nonneg _) ((abs_nonneg _).trans (i x h)))⟩
end
end Z
end

-- Module B
section
namespace Z
open QM
noncomputable section
/-- Even extension. -/
def ea (e:Ex) (x:ℝ) := ev e |x|
lemma ea_e (e) {x} (h:0 ≤ x) : ea e x=ev e x := by rw [ea,abs_of_nonneg h]
lemma ea_s {e} (h:bd e) : Slow (ea e) := by
 obtain ⟨c,h⟩ := bd_e h
 --> c : ℝ;  h : ∀ (x : ℝ), 0 ≤ x → |ev e x| ≤ c
 exact .of_bounded (by unfold ea; fun_prop) c fun x => h _ (abs_nonneg _)
lemma ea_d (e) {x} (h:0<x) : HasDerivAt (ea e) (ea (D e) x) x := by
 rw [ea_e _ h.le]
 --> ⊢ HasDerivAt (ea e) (ev (D e) x) x
 exact (D_e e h.le).congr_of_eventuallyEq ((eventually_gt_nhds h).mono fun y h => ea_e e h.le)
def F (k s:ℝ) := k/1.202*(1-(k*s)^2)/(1+(k*s)^2)
@[fun_prop] lemma F_s (k) : Slow (F k) := by
 have : Slow fun s:ℝ => (1+(k*s)^2)⁻¹ := (Tempered.inv (by fun_prop) one_pos fun x => by nlinarith [sq_nonneg (k*x)]).slow
 exact Slow.mul (f:=fun s:ℝ => k/1.202*(1-(k*s)^2)) (by fun_prop) this
lemma F_le {k s t r:ℝ} (hk:0 ≤ k) (hs:0 ≤ s) (ht:0 ≤ t) (hr:0<r) (h:r ≤ s+t) : F k s+F k t ≤ 1/r := by
 have key (x y:ℝ) (hx:0 ≤ x) (hy:0 ≤ y) : 2*(1-(x*y)^2)*(x+y) ≤ 1.202*((1-x*y)^2+(x+y)^2) := by
  obtain ⟨z,z0,hz⟩ : ∃ z:ℝ,0 ≤ z ∧ x*y=z^2 := ⟨√(x*y),by positivity,(Real.sq_sqrt (by positivity)).symm⟩
  have h : 2*z ≤ x+y := le_of_sq_le_sq (by nlinarith [sq_nonneg (x-y)]) (by positivity)
  rw [hz]; generalize x+y=w at *
  --> w : ℝ;  h : 2 * z ≤ w  ⊢ 2 * (1 - (z ^ 2) ^ 2) * w ≤ 1.202 * ((1 - z ^ 2) ^ 2 + w ^ 2)
  have w0 : 0 ≤ w := by linarith
  by_cases c:z^2 ≤ 0.202
  --> c : z ^ 2 ≤ 0.202
  · nlinarith [sq_nonneg (1-z^2-w),mul_nonneg (mul_nonneg (sub_nonneg.2 c) (show 0 ≤ 1-z^2 by linarith)) w0]
  --> c : ¬z ^ 2 ≤ 0.202
  have z1 : 0.449 ≤ z := by nlinarith
  have a : 0 ≤ 1.202*(1+z^2)-4*z*(1-z^2) := by nlinarith [mul_nonneg z0 (sq_nonneg (z-0.486)),sq_nonneg (z-0.486)]
  have b : 0 ≤ 1.202*(w+2*z)-2*(1-z^4) := by nlinarith [pow_nonneg z0 4]
  nlinarith [mul_nonneg (sub_nonneg.2 h) b,mul_nonneg a (sq_nonneg z)]
 have p : 0<s+t := by linarith
 refine le_trans ?_ (one_div_le_one_div_of_le hr h)
 --> ⊢ F k s + F k t ≤ 1 / (s + t)
 have := key (k*s) (k*t) (by positivity) (by positivity)
 --> this : 2 * (1 - (k * s * (k * t)) ^ 2) * (k * s + k * t) ≤ 1.202 * ((1 - k * s * (k * t)) ^ 2 + (k * s + k * t) ^ 2)
 unfold F; rw [div_add_div _ _ (by positivity) (by positivity),div_le_div_iff₀ (by positivity) p]
 --> ⊢ (k / 1.202 * (1 - (k * s) ^ 2) * (1 + (k * t) ^ 2) + (1 + (k * s) ^ 2) * (k / 1.202 * (1 - (k * t) ^ 2))) * (s + t) ≤ 1 * ((1 + (k * s) ^ 2) * (1 + (k * t) ^ 2))
 linear_combination this/1.202
def One (k:ℝ) (v:Space→ℝ) := ∀ u, Test u → ∫ y,v y*u y^2  ≤  k*∫ y,gradSq u y
lemma one_rad {k:ℝ} (hk:0<k) {a} (h:bd a) (h':bd (D a)) :
 One k fun y => k*(ea (D a) ‖y‖+2*ea a ‖y‖/‖y‖-ea a ‖y‖^2) := by
 intro u hu
 --> u : Space → ℝ;  hu : Test u
 --> ⊢ ∫ (y : Space), (fun y => …) y * u y ^ 2 ≤ k * ∫ (y : Space), gradSq u y
 have := ea_s h; have := ea_s h'
 --> this✝ : Slow (ea a);  this : Slow (ea (D a))
 have := barta_radial (g:=ea a) (g':=ea (D a)) (w:=fun _ => 1) (V:=fun y => ea (D a) ‖y‖+2*ea a ‖y‖/‖y‖-ea a ‖y‖^2) hu 0 Set.countable_empty (fun r h => (ea_d a h).continuousAt.continuousWithinAt) (fun r h _ => ea_d a h) (by fun_prop) (by fun_prop) (by fun_prop) (by fun_prop) (by rintro x r _ rfl; /-> x : Space;  a✝ : ‖x - 0‖ > 0  ⊢ 0 ≤ 1 ∧ (1 = 0 → ea a ‖x - 0‖ = 0) ∧ ea (D a) ‖x‖ + 2 * ea a ‖x‖ / ‖x‖ - ea a ‖x‖ ^ 2 ≤ ea (D a) ‖x - 0‖ + 2 * ea a ‖x - 0‖ / ‖x - 0‖ - ea a ‖x - 0‖ ^ 2 / 1 -/ simp)
 --> this : ∫ (x : Space), (ea (D a) ‖x‖ + 2 * ea a ‖x‖ / ‖x‖ - ea a ‖x‖ ^ 2) * u x ^ 2 ≤ ∫ (x : Space), 1 * gradSq u x
 simp only [mul_assoc k,integral_const_mul,one_mul] at this ⊢
 --> this : ∫ (x : Space), (ea (D a) ‖x‖ + 2 * ea a ‖x‖ / ‖x‖ - ea a ‖x‖ ^ 2) * u x ^ 2 ≤ ∫ (x : Space), gradSq u x
 --> ⊢ k * ∫ (a_1 : Space), (ea (D a) ‖a_1‖ + 2 * ea a ‖a_1‖ / ‖a_1‖ - ea a ‖a_1‖ ^ 2) * u a_1 ^ 2 ≤ k * ∫ (y : Space), gradSq u y
 exact mul_le_mul_of_nonneg_left this hk.le
def nv (R:Space) (k:Fin 3) (x:Space) := (x-R) k/‖x-R‖
@[fun_prop] lemma nv_s (R k) : Slow (nv R k) := .of_bounded (by unfold nv; fun_prop) 1 fun x => by
 rw [nv,abs_div,abs_norm]; exact div_le_one_of_le₀ (PiLp.norm_apply_le (x-R) k) (norm_nonneg _)
lemma ns (x:Space) : ‖x‖^2=x 0^2+x 1^2+x 2^2 := by simp [EuclideanSpace.norm_sq_eq,Fin.sum_univ_three]
lemma n_d {x R:Space} {k} {t:ℝ} (h:x+t•unit k≠R) : HasDerivAt (fun t:ℝ => ‖x+t•unit k-R‖) (nv R k (x+t•unit k)) t := by
 have a : DifferentiableAt ℝ (fun y:Space => ‖y-R‖) (x+t•unit k) := (differentiableAt_id.sub_const R).norm ℝ (sub_ne_zero.2 h)
 refine (a.hasFDerivAt.comp_hasDerivAt t (((hasDerivAt_id' t).smul_const (unit k)).const_add x)).congr_deriv ?_
 --> ⊢ (fderiv ℝ (fun y => ‖y - R‖) (x + t • unit k)) (1 • unit k) = nv R k (x + t • unit k)
 rw [one_smul]; /-> ⊢ (fderiv ℝ (fun y => ‖y - R‖) (x + t • unit k)) (unit k) = nv R k (x + t • unit k) -/ exact pd_norm k h
lemma nv_d {x R:Space} {k} {t:ℝ} (h:x+t•unit k≠R) : HasDerivAt (fun t:ℝ => nv R k (x+t•unit k)) ((1-nv R k (x+t•unit k)^2)/‖x+t•unit k-R‖) t := by
 have a : HasDerivAt (fun t:ℝ => (x+t•unit k-R) k) 1 t := by simpa [unit] using (hasDerivAt_id' t).const_add (x k)
 have p := norm_sub_pos_iff.2 h
 --> p : 0 < ‖x + t • unit k - R‖
 refine (a.div (n_d h) p.ne').congr_deriv ?_
 --> ⊢ (1 * ‖x + t • unit k - R‖ - (x + t • unit k - R).ofLp k * nv R k (x + t • unit k)) / ‖x + t • unit k - R‖ ^ 2 = (1 - nv R k (x + t • unit k) ^ 2) / ‖x + t • unit k - R‖
 unfold nv; /-> ⊢ (1 * ‖x + t • unit k - R‖ - (x + t • unit k - R).ofLp k * ((x + t • unit k - R).ofLp k / ‖x + t • unit k - R‖)) / ‖x + t • unit k - R‖ ^ 2 = (1 - ((x + t • unit k - R).ofLp k / ‖x + t • unit k - R‖) ^ 2) / ‖x + t • unit k - R‖ -/ field_simp
lemma nv_dot (x R Q) : ∑ k,nv R k x*nv Q k x=(‖x-R‖^2+‖x-Q‖^2-‖R-Q‖^2)/2/‖x-R‖/‖x-Q‖ := by
 simp only [ns,nv,Fin.sum_univ_three,PiLp.sub_apply]; ring
def ang (α β n:ℝ) := (1-n^2)*(β-(α+β*n)^2)-2*n*(α+β*n)
def rad (b:Ex) (ρ s:ℝ) := (s^2-ρ)*(ea (D b) s-ea b s^2)+2*s*ea b s
lemma one_two {k:ℝ} (hk:0<k) {b} (h:bd b) (h':bd (D b)) (α β:ℝ) {R Q:Space} {r} (hr:0<r) (e:‖R-Q‖=r) {v} (hv:Weight v)
 (H:∀ x,x≠R → x≠Q → v x*(‖x-R‖*‖x-Q‖) ≤ k*(ang α β ((‖x-Q‖-‖x-R‖)/r)+rad b (r^2/4) ((‖x-R‖+‖x-Q‖)/2))) : One k v := by
 intro u hu
 --> u : Space → ℝ;  hu : Test u  ⊢ ∫ (y : Space), v y * u y ^ 2 ≤ k * ∫ (y : Space), gradSq u y
 have := ea_s h; have := ea_s h'
 --> this✝ : Slow (ea b);  this : Slow (ea (D b))
 have := barta (e:=unit) (w:=fun _ _ => 1) (V:=fun x => k⁻¹*v x)
  (F:=fun k x => (α+β*((‖x-Q‖-‖x-R‖)/r))*((nv Q k x-nv R k x)/r)+ea b ((‖x-R‖+‖x-Q‖)/2)*((nv R k x+nv Q k x)/2))
  (F':=fun k x => β*((nv Q k x-nv R k x)/r)^2+(α+β*((‖x-Q‖-‖x-R‖)/r))*(((1-nv Q k x^2)/‖x-Q‖-(1-nv R k x^2)/‖x-R‖)/r)+ea (D b) ((‖x-R‖+‖x-Q‖)/2)*((nv R k x+nv Q k x)/2)^2+ea b ((‖x-R‖+‖x-Q‖)/2)*(((1-nv Q k x^2)/‖x-Q‖+(1-nv R k x^2)/‖x-R‖)/2)) hu ?_ (fun _ => by fun_prop) (by fun_prop) ?_
 --> this : ∫ (x : Space), k⁻¹ * v x * u x ^ 2 ≤ ∫ (x : Space), ∑ k, 1 * pd (unit k) u x ^ 2
 · simp only [mul_assoc,integral_const_mul,one_mul] at this
   --> this : k⁻¹ * ∫ (a : Space), v a * u a ^ 2 ≤ ∫ (x : Space), ∑ x_1, pd (unit x_1) u x ^ 2
   exact (inv_mul_le_iff₀ hk).1 this
 · intro k
   --> hk : 0 < k✝;  H : ∀ (x : Space), x ≠ R → x ≠ Q → v x * (‖x - R‖ * ‖x - Q‖) ≤ k✝ * …;  k : Fin 3
   --> ⊢ (long)
   refine .of_lines (Slow.weight (by fun_prop)) (by fun_prop) ?_
   filter_upwards [ae_line_misses (.id ℝ Space) Function.surjective_id R (unit k),ae_line_misses (.id ℝ Space) Function.surjective_id Q (unit k)] with x a c
   --> x : Space;  a : ∀ (t : ℝ), (ContinuousLinearMap.id ℝ Space) (x + t • unit k) ≠ R
   --> c : ∀ (t : ℝ), (ContinuousLinearMap.id ℝ Space) (x + t • unit k) ≠ Q  ⊢ (long)
   simp only [ContinuousLinearMap.id_apply] at a c
   --> a : ∀ (t : ℝ), x + t • unit k ≠ R;  c : ∀ (t : ℝ), x + t • unit k ≠ Q  ⊢ (long)
   have L {f g:ℝ→ℝ} (h:∀ t,HasDerivAt f (g t) t) : Continuous f ∧ {t|¬HasDerivAt f (g t) t}.Countable := ⟨continuous_iff_continuousAt.2 fun t => (h t).continuousAt,by simp [h]⟩
   apply L; intro t
   --> t : ℝ  ⊢ (long)
   have p := norm_sub_pos_iff.2 (a t)
   --> p : 0 < ‖x + t • unit k - R‖  ⊢ (long)
   refine ((((((n_d (c t)).fun_sub (n_d (a t))).div_const r).const_mul β).const_add α).fun_mul (((nv_d (c t)).fun_sub (nv_d (a t))).div_const r) |>.fun_add
    (((ea_d b (by positivity)).comp t (((n_d (a t)).fun_add (n_d (c t))).div_const 2)).fun_mul (((nv_d (a t)).fun_add (nv_d (c t))).div_const 2))).congr_deriv ?_
   simp only [Function.comp]; ring
 · filter_upwards [volume.ae_ne R,volume.ae_ne Q] with x a c
   --> x : Space;  a : x ≠ R;  c : x ≠ Q  ⊢ (long)
   refine ⟨by simp,?_⟩
   have H := H x a c
   --> H : v x * (‖x - R‖ * ‖x - Q‖) ≤ k * (ang α β ((‖x - Q‖ - ‖x - R‖) / r) + rad b (r ^ 2 / 4) ((‖x - R‖ + ‖x - Q‖) / 2))
   --> ⊢ (long)
   have p := norm_sub_pos_iff.2 a; have q := norm_sub_pos_iff.2 c
   --> p : 0 < ‖x - R‖;  q : 0 < ‖x - Q‖  ⊢ (long)
   have i := nv_dot x R R; have j := nv_dot x Q Q; have l := nv_dot x R Q
   --> i : ∑ k, nv R k x * nv R k x = (‖x - R‖ ^ 2 + ‖x - R‖ ^ 2 - ‖R - R‖ ^ 2) / 2 / ‖x - R‖ / ‖x - R‖
   --> j : ∑ k, nv Q k x * nv Q k x = (‖x - Q‖ ^ 2 + ‖x - Q‖ ^ 2 - ‖Q - Q‖ ^ 2) / 2 / ‖x - Q‖ / ‖x - Q‖
   --> l : ∑ k, nv R k x * nv Q k x = (‖x - R‖ ^ 2 + ‖x - Q‖ ^ 2 - ‖R - Q‖ ^ 2) / 2 / ‖x - R‖ / ‖x - Q‖
   --> ⊢ (long)
   simp only [sub_self,norm_zero,e,Fin.sum_univ_three] at i j l ⊢
   --> i : nv R 0 x * nv R 0 x + nv R 1 x * nv R 1 x + nv R 2 x * nv R 2 x = (‖x - R‖ ^ 2 + ‖x - R‖ ^ 2 - 0 ^ 2) / 2 / ‖x - R‖ / ‖x - R‖
   --> j : nv Q 0 x * nv Q 0 x + nv Q 1 x * nv Q 1 x + nv Q 2 x * nv Q 2 x = (‖x - Q‖ ^ 2 + ‖x - Q‖ ^ 2 - 0 ^ 2) / 2 / ‖x - Q‖ / ‖x - Q‖
   --> l : nv R 0 x * nv Q 0 x + nv R 1 x * nv Q 1 x + nv R 2 x * nv Q 2 x = (‖x - R‖ ^ 2 + ‖x - Q‖ ^ 2 - r ^ 2) / 2 / ‖x - R‖ / ‖x - Q‖
   --> ⊢ (long)
   generalize ‖x-R‖=s at *; generalize ‖x-Q‖=t at *
   --> s : ℝ;  p : 0 < s
   --> i : nv R 0 x * nv R 0 x + nv R 1 x * nv R 1 x + nv R 2 x * nv R 2 x = (s ^ 2 + s ^ 2 - 0 ^ 2) / 2 / s / s
   --> t : ℝ;  q : 0 < t
   --> j : nv Q 0 x * nv Q 0 x + nv Q 1 x * nv Q 1 x + nv Q 2 x * nv Q 2 x = (t ^ 2 + t ^ 2 - 0 ^ 2) / 2 / t / t
   --> H : v x * (s * t) ≤ k * (ang α β ((t - s) / r) + rad b (r ^ 2 / 4) ((s + t) / 2))
   --> l : nv R 0 x * nv Q 0 x + nv R 1 x * nv Q 1 x + nv R 2 x * nv Q 2 x = (s ^ 2 + t ^ 2 - r ^ 2) / 2 / s / t
   --> ⊢ (long)
   rw [←le_div_iff₀ (by positivity),mul_div_assoc,←inv_mul_le_iff₀ hk] at H
   --> H : k⁻¹ * v x ≤ (ang α β ((t - s) / r) + rad b (r ^ 2 / 4) ((s + t) / 2)) / (s * t)  ⊢ (long)
   refine H.trans_eq ?_
   unfold ang rad
   generalize α+β*((t-s)/r)=A; generalize ea b _=B; generalize ea (D b) _=G
   --> A B G : ℝ  ⊢ (long)
   linear_combination (norm:=skip) -((β-A^2)/r^2+A/s/r+(G-B^2)/4-B/s/2+A*B/r)*i-((β-A^2)/r^2-A/t/r+(G-B^2)/4-B/t/2-A*B/r)*j-(-2*(β-A^2)/r^2+(G-B^2)/2)*l
   field_simp; ring
end
/-- Numerator of `a + b F`. -/
def wf (k:ℚ) (a b:Ex) : Ex := a*(C 1+C (k^2)*.X*.X)+b*(C (k/1.202)*(C 1-C (k^2)*.X*.X))
lemma wf_e (k a b x) : ev (wf k a b) x=(ev a x+ev b x*F k x)*(1+(k*x)^2) := by
 simp [wf,F]; /-> ⊢ ev a x * (1 + ↑k ^ 2 * x * x) + ev b x * (↑k / 1.202 * (1 - ↑k ^ 2 * x * x)) = (ev a x + ev b x * (↑k / 1.202 * (1 - (↑k * x) ^ 2) / (1 + (↑k * x) ^ 2))) * (1 + (↑k * x) ^ 2) -/ field_simp
lemma wf_p {k a b x} (h:0 ≤ ev (wf k a b) x) : 0 ≤ ev a x+ev b x*F k x := by
 rwa [wf_e,mul_nonneg_iff_of_pos_right (by positivity)] at h
def Dip (k θ κ e lo hi:ℝ) := ∀ R Q:Space,lo<‖R-Q‖ → ‖R-Q‖ ≤ hi → One k fun y => 1/‖y-R‖-1/‖y-Q‖-θ*F κ ((‖y-R‖+‖y-Q‖)/2)-e
lemma lin {a b l h x:ℝ} (p:l ≤ x) (q:x ≤ h) (i:0 ≤ a+b*l) (j:0 ≤ a+b*h) : 0 ≤ a+b*x := by
 rcases le_total 0 b with c|c <;> nlinarith
lemma dip (k θ κ e lo hi α β A X:ℚ) (b:Ex) (H:0<k ∧ 0 ≤ lo ∧ bd b ∧ bd (D b) ∧ ∀ r∈[lo,hi],
 (let n:=Ex.X-C 1.0001; let a:=C α+C β*n; ck2 (C k*((C 1-n*n)*(C β-a*a)-C 2*n*a)-C r*n+C X*(C 1-n*n)+C A) (n-C 1.0001)) = true ∧
 ∀ z∈[(0:ℚ),1], (let w:=Ex.X*.X-C (r^2/4); let W:=Ex.X*.X-C ((1-z)*r^2/4); ck2 (wf κ (C k*(w*(D b-b*b)+C 2*.X*b)+C e*W-C (A+z*X)) (C θ*W)) (C (lo/2)-.X))=true) : Dip k θ κ e lo hi := by
 obtain ⟨hk,l0,h,h',H⟩ := H
 --> hk : 0 < k;  l0 : 0 ≤ lo;  h : bd b = true;  h' : bd (D b) = true
 --> H : ∀ r ∈ [lo, hi], (let n := Ex.X - C 1.0001; let a := C α + C β * n; ck2 (C k * ((C 1 - n * n) * (C β - a * a) - C 2 * n * a) - C r * n + C X * (C 1 - n * n) + C A) (n - C 1.0001)) = true ∧ ∀ z ∈ [0, 1], (let w := Ex.X * Ex.X - C (r ^ 2 / 4); let W := Ex.X * Ex.X - C ((1 - z) * r ^ 2 / 4); ck2 (wf κ (C k * (w * (D b - b * b) + C 2 * Ex.X * b) + C e * W - C (A + z * X)) (C θ * W)) (C (lo / 2) - Ex.X)) = true
 intro R Q l u
 --> R Q : Space;  l : ↑lo < ‖R - Q‖;  u : ‖R - Q‖ ≤ ↑hi
 --> ⊢ One ↑k fun y => 1 / ‖y - R‖ - 1 / ‖y - Q‖ - ↑θ * F (↑κ) ((‖y - R‖ + ‖y - Q‖) / 2) - ↑e
 rify at hk l0
 --> hk : 0 < ↑k;  l0 : 0 ≤ ↑lo
 have r0 := l0.trans_lt l
 --> r0 : 0 < ‖R - Q‖
 refine one_two hk h h' α β r0 rfl (by fun_prop) fun x a c => ?_
 --> x : Space;  a : x ≠ R;  c : x ≠ Q
 --> ⊢ (1 / ‖x - R‖ - 1 / ‖x - Q‖ - ↑θ * F (↑κ) ((‖x - R‖ + ‖x - Q‖) / 2) - ↑e) * (‖x - R‖ * ‖x - Q‖) ≤ ↑k * (ang (↑α) (↑β) ((‖x - Q‖ - ‖x - R‖) / ‖R - Q‖) + rad b (‖R - Q‖ ^ 2 / 4) ((‖x - R‖ + ‖x - Q‖) / 2))
 have p := norm_sub_pos_iff.2 a; have q := norm_sub_pos_iff.2 c
 --> p : 0 < ‖x - R‖;  q : 0 < ‖x - Q‖
 have t1 := dist_triangle_left R Q x; have t2 := dist_triangle x R Q; have t3 := dist_triangle_right x R Q
 --> t1 : dist R Q ≤ dist x R + dist x Q;  t2 : dist x Q ≤ dist x R + dist R Q
 --> t3 : dist x R ≤ dist x Q + dist R Q
 simp only [dist_eq_norm] at t1 t2 t3
 --> t1 : ‖R - Q‖ ≤ ‖x - R‖ + ‖x - Q‖;  t2 : ‖x - Q‖ ≤ ‖x - R‖ + ‖R - Q‖;  t3 : ‖x - R‖ ≤ ‖x - Q‖ + ‖R - Q‖
 generalize ‖x-R‖=s at *; generalize ‖x-Q‖=t at *; generalize ‖R-Q‖=r at *
 --> s : ℝ;  p : 0 < s;  t : ℝ;  q : 0 < t;  r : ℝ;  l : ↑lo < r;  u : r ≤ ↑hi;  r0 : 0 < r
 --> t1 : r ≤ s + t;  t2 : t ≤ s + r;  t3 : s ≤ t + r
 --> ⊢ (1 / s - 1 / t - ↑θ * F (↑κ) ((s + t) / 2) - ↑e) * (s * t) ≤ ↑k * (ang (↑α) (↑β) ((t - s) / r) + rad b (r ^ 2 / 4) ((s + t) / 2))
 have n1 : (t-s)/r ≤ 1 := by rw [div_le_iff₀ r0]; /-> ⊢ t - s ≤ 1 * r -/ linarith
 have n2 : -1 ≤ (t-s)/r := by rw [le_div_iff₀ r0]; /-> ⊢ -1 * r ≤ t - s -/ linarith
 have s1 : lo/2<(s+t)/2 := by linarith
 have s0 : 0<(s+t)/2 := by positivity
 rw [show (1/s-1/t-θ*F κ ((s+t)/2)-e)*(s*t)=r*((t-s)/r)-(e+θ*F κ ((s+t)/2))*(((s+t)/2)^2-r^2/4*((t-s)/r)^2) by field_simp; /-> ⊢ 2 ^ 2 * (t - s - s * t * ↑θ * F (↑κ) ((s + t) / 2) - s * t * ↑e) * 4 = (t - s) * 2 ^ 2 * 4 - (↑e + ↑θ * F (↑κ) ((s + t) / 2)) * ((s + t) ^ 2 * 4 - (t - s) ^ 2 * 2 ^ 2) -/ ring]
 --> ⊢ r * ((t - s) / r) - (↑e + ↑θ * F (↑κ) ((s + t) / 2)) * (((s + t) / 2) ^ 2 - r ^ 2 / 4 * ((t - s) / r) ^ 2) ≤ …
 generalize (t-s)/r=n at *; generalize (s+t)/2=σ at *
 --> n : ℝ;  n1 : n ≤ 1;  n2 : -1 ≤ n;  σ : ℝ;  s1 : ↑lo / 2 < σ;  s0 : 0 < σ
 --> ⊢ r * n - (↑e + ↑θ * F (↑κ) σ) * (σ ^ 2 - r ^ 2 / 4 * n ^ 2) ≤ ↑k * (ang (↑α) (↑β) n + rad b (r ^ 2 / 4) σ)
 have an (r hr) := (ck2_e (H r hr).1 (x:=n+1.0001) (by linarith)).resolve_right (by simp; /-> l : ↑lo < r✝;  u : r✝ ≤ ↑hi;  r0 : 0 < r✝;  t1 : r✝ ≤ s + t;  t2 : t ≤ s + r✝;  t3 : s ≤ t + r✝;  r : ℚ;  hr : r ∈ [lo, hi]  ⊢ n < 1.0001 -/ linarith)
 --> an : ∀ r ∈ [lo, hi], 0 ≤ ev (C k * ((C 1 - (Ex.X - C 1.0001) * (Ex.X - C 1.0001)) * (C β - (C α + C β * (Ex.X - C 1.0001)) * (C α + C β * (Ex.X - C 1.0001))) - C 2 * (Ex.X - C 1.0001) * (C α + C β * (Ex.X - C 1.0001))) - C r * (Ex.X - C 1.0001) + C X * (C 1 - (Ex.X - C 1.0001) * (Ex.X - C 1.0001)) + C A) (n + 1.0001)
 have ra (r hr z hz) := wf_p ((ck2_e ((H r hr).2 z hz) s0).resolve_right (by simpa using s1))
 --> ra : ∀ r ∈ [lo, hi], ∀ z ∈ [0, 1], 0 ≤ ev (C k * ((Ex.X * Ex.X - C (r ^ 2 / 4)) * (D b - b * b) + C 2 * Ex.X * b) + C e * (Ex.X * Ex.X - C ((1 - z) * r ^ 2 / 4)) - C (A + z * X)) σ + ev (C θ * (Ex.X * Ex.X - C ((1 - z) * r ^ 2 / 4))) σ * F (↑κ) σ
 simp only [ev_add,ev_sub,ev_mul,ev_C,ev_X] at an ra; push_cast at an ra
 --> an : ∀ r ∈ [lo, hi], 0 ≤ ↑k * ((1 - (n + 1.0001 - 1.0001) * (n + 1.0001 - 1.0001)) * (↑β - (↑α + ↑β * (n + 1.0001 - 1.0001)) * (↑α + ↑β * (n + 1.0001 - 1.0001))) - 2 * (n + 1.0001 - 1.0001) * (↑α + ↑β * (n + 1.0001 - 1.0001))) - ↑r * (n + 1.0001 - 1.0001) + ↑X * (1 - (n + 1.0001 - 1.0001) * (n + 1.0001 - 1.0001)) + ↑A
 --> ra : ∀ r ∈ [lo, hi], ∀ z ∈ [0, 1], 0 ≤ ↑k * ((σ * σ - ↑r ^ 2 / 4) * (ev (D b) σ - ev b σ * ev b σ) + 2 * σ * ev b σ) + ↑e * (σ * σ - (1 - ↑z) * ↑r ^ 2 / 4) - (↑A + ↑z * ↑X) + ↑θ * (σ * σ - (1 - ↑z) * ↑r ^ 2 / 4) * F (↑κ) σ
 have i : 0 ≤ (k*ang α β n+X*(1-n^2)+A)+(-n)*r := lin l.le u (by unfold ang; linear_combination an lo (by simp)) (by unfold ang; /-> ⊢ 0 ≤ ↑k * ((1 - n ^ 2) * (↑β - (↑α + ↑β * n) ^ 2) - 2 * n * (↑α + ↑β * n)) + ↑X * (1 - n ^ 2) + ↑A + -n * ↑hi -/ linear_combination an hi (by simp))
 have j (z:ℚ) (hz:z∈[(0:ℚ),1]) : 0 ≤ (k*rad b 0 σ+σ^2*(e+θ*F κ σ)-A-z*X)+((z-1)*(e+θ*F κ σ)-k*(ea (D b) σ-ea b σ^2))/4*r^2 := by
  apply lin (l:=lo^2) (h:=hi^2) (by gcongr) (by gcongr) <;> simp only [rad,ea_e _ s0.le]
  --> ⊢ 0 ≤ ↑k * ((σ ^ 2 - 0) * (ev (D b) σ - ev b σ ^ 2) + 2 * σ * ev b σ) + σ ^ 2 * (↑e + ↑θ * F (↑κ) σ) - ↑A - ↑z * ↑X + ((↑z - 1) * (↑e + ↑θ * F (↑κ) σ) - ↑k * (ev (D b) σ - ev b σ ^ 2)) / 4 * ↑lo ^ 2
  · linear_combination ra lo (by simp) z hz
  --> ⊢ 0 ≤ ↑k * ((σ ^ 2 - 0) * (ev (D b) σ - ev b σ ^ 2) + 2 * σ * ev b σ) + σ ^ 2 * (↑e + ↑θ * F (↑κ) σ) - ↑A - ↑z * ↑X + ((↑z - 1) * (↑e + ↑θ * F (↑κ) σ) - ↑k * (ev (D b) σ - ev b σ ^ 2)) / 4 * ↑hi ^ 2
  · linear_combination ra hi (by simp) z hz
 have j0 := mul_nonneg (sq_nonneg n) (j 0 (by simp))
 --> j0 : 0 ≤ n ^ 2 * (↑k * rad b 0 σ + σ ^ 2 * (↑e + ↑θ * F (↑κ) σ) - ↑A - ↑0 * ↑X + ((↑0 - 1) * (↑e + ↑θ * F (↑κ) σ) - ↑k * (ea (D b) σ - ea b σ ^ 2)) / 4 * r ^ 2)
 have j1 := mul_nonneg (show 0 ≤ 1-n^2 by nlinarith only [n1,n2]) (j 1 (by simp))
 --> j1 : 0 ≤ (1 - n ^ 2) * (↑k * rad b 0 σ + σ ^ 2 * (↑e + ↑θ * F (↑κ) σ) - ↑A - ↑1 * ↑X + ((↑1 - 1) * (↑e + ↑θ * F (↑κ) σ) - ↑k * (ea (D b) σ - ea b σ ^ 2)) / 4 * r ^ 2)
 simp only [rad] at j0 j1 ⊢; push_cast at j0 j1
 --> j0 : 0 ≤ n ^ 2 * (↑k * ((σ ^ 2 - 0) * (ea (D b) σ - ea b σ ^ 2) + 2 * σ * ea b σ) + σ ^ 2 * (↑e + ↑θ * F (↑κ) σ) - ↑A - 0 * ↑X + ((0 - 1) * (↑e + ↑θ * F (↑κ) σ) - ↑k * (ea (D b) σ - ea b σ ^ 2)) / 4 * r ^ 2)
 --> j1 : 0 ≤ (1 - n ^ 2) * (↑k * ((σ ^ 2 - 0) * (ea (D b) σ - ea b σ ^ 2) + 2 * σ * ea b σ) + σ ^ 2 * (↑e + ↑θ * F (↑κ) σ) - ↑A - 1 * ↑X + ((1 - 1) * (↑e + ↑θ * F (↑κ) σ) - ↑k * (ea (D b) σ - ea b σ ^ 2)) / 4 * r ^ 2)
 --> ⊢ … ≤ ↑k * (ang (↑α) (↑β) n + ((σ ^ 2 - r ^ 2 / 4) * (ea (D b) σ - ea b σ ^ 2) + 2 * σ * ea b σ))
 linear_combination i+j0+j1
end Z
end

-- Module M
section
namespace Z
open QM
noncomputable section
abbrev Cf := Config 5
def mu : ℝ := 1836.15267*3670.48297/(1836.15267+3670.48297)
def V (x:Cf) : ℝ := 1/‖x 1-x 0‖-1/‖x 0-x 2‖-1/‖x 0-x 3‖-1/‖x 0-x 4‖-1/‖x 1-x 2‖-1/‖x 1-x 3‖-1/‖x 1-x 4‖+1/‖x 2-x 3‖+1/‖x 2-x 4‖+1/‖x 3-x 4‖
@[fun_prop] lemma V_w : Weight V := by unfold V; fun_prop
def kq (p:Fin 5→ℝ) := mu/2*(p 0^2/966.1+p 1^2/1836.15267+(p 2^2+p 3^2+p 4^2)/3670.48297)
def kin (ψ:Cf→ℝ) (x:Cf) := ∑ k,kq fun i => pd (unitOf i k) ψ x
def dt (c p:Fin 5→ℝ) := c 0*p 0+c 1*p 1+c 2*p 2+c 3*p 3+c 4*p 4
def ds (c:Fin 5→ℝ) (ψ:Cf→ℝ) (x:Cf) := ∑ k,dt c (fun i => pd (unitOf i k) ψ x)^2
def cr : Fin 5→ℝ := ![0,mu/1836.15267,0,0,-mu/3670.48297]
variable {ψ f g:Cf→ℝ}
@[fun_prop] lemma kin_r (h:Trial ψ) : Rapid (kin ψ) := by unfold kin kq; /-> ⊢ Rapid fun x => ∑ k, mu / 2 * ((fun i => pd (unitOf i k) ψ x) 0 ^ 2 / 966.1 + (fun i => pd (unitOf i k) ψ x) 1 ^ 2 / 1836.15267 + ((fun i => pd (unitOf i k) ψ x) 2 ^ 2 + (fun i => pd (unitOf i k) ψ x) 3 ^ 2 + (fun i => pd (unitOf i k) ψ x) 4 ^ 2) / 3670.48297) -/ fun_prop
@[fun_prop] lemma ds_r (c) (h:Trial ψ) : Rapid (ds c ψ) := by unfold ds dt; /-> ⊢ Rapid fun x => ∑ k, (c 0 * (fun i => pd (unitOf i k) ψ x) 0 + c 1 * (fun i => pd (unitOf i k) ψ x) 1 + c 2 * (fun i => pd (unitOf i k) ψ x) 2 + c 3 * (fun i => pd (unitOf i k) ψ x) 3 + c 4 * (fun i => pd (unitOf i k) ψ x) 4) ^ 2 -/ fun_prop
structure Pos (f:Cf→ℝ) : Prop where
 i : Integrable f
 p : 0 ≤ ∫ x,f x
lemma Pos.add (a:Pos f) (b:Pos g) : Pos fun x => f x+g x := ⟨a.i.add b.i,by rw [integral_add a.i b.i]; /-> ⊢ 0 ≤ (∫ (a : Cf), f a) + ∫ (a : Cf), g a -/ exact add_nonneg a.p b.p⟩
lemma Pos.mono (a:Pos f) (i:Integrable g) (h:∀ x:Cf,(∀ i j,i≠j → 0<‖x i-x j‖) → f x ≤ g x) : Pos g :=
 ⟨i,a.p.trans (integral_mono_ae a.i i (ae_distinct.mono fun x k => h x fun i j n => norm_sub_pos_iff.2 (k i j n)))⟩
def sl (c:Fin 5→ℝ) (i j) (h:c i-c j=1) : Slice Space Cf where
 embed := .pi fun a => c a • .id ℝ Space
 get := .proj i-.proj j
 get_embed y := by simp [←sub_smul,h]
lemma sl_pd (c i j h) (t:Test ψ) (x y k) : pd (unit k) (fun y => ψ ((sl c i j h).put x y)) y=dt c fun a => pd (unitOf a k) ψ ((sl c i j h).put x y) := by
 rw [Slice.pd_put _ (t.smooth.differentiable (by simp))]
 --> ⊢ pd ((sl c i j h).embed (unit k)) ψ ((sl c i j h).put x y) = …
 have : (sl c i j h).embed (unit k)=∑ a,c a•unitOf a k := by funext a; /-> a : Fin 5  ⊢ (sl c i j h).embed (unit k) a = (∑ a, c a • unitOf a k) a -/ simp [sl,unitOf,Pi.single_apply]
 rw [this]; /-> ⊢ pd (∑ a, c a • unitOf a k) ψ ((sl c i j h).put x y) = dt c fun a => pd (unitOf a k) ψ ((sl c i j h).put x y) -/ simp [pd,dt,Fin.sum_univ_five]
lemma sl_g (c i j h x y) : (sl c i j h).put x y i-(sl c i j h).put x y j=y := (sl c i j h).get_put x y
lemma lif (t:Test ψ) (c:Fin 5→ℝ) (i j) (h:c i-c j=1) (k:ℝ) (ω v:Cf→ℝ) (so:Slow ω) (wv:Weight v)
 (inv:∀ x y,ω ((sl c i j h).put x y)=ω x) (H:∀ x,ω x=0 ∨ 0 ≤ ω x ∧ One k fun y => v ((sl c i j h).put x y)) : Pos fun x => ω x*(k*ds c ψ x-v x*ψ x^2) := by
 have := ds_r c t.trial
 --> this : Rapid (ds c ψ)
 refine ⟨by fun_prop,?_⟩
 --> ⊢ 0 ≤ ∫ (x : Cf), ω x * (k * ds c ψ x - v x * ψ x ^ 2)
 simp only [mul_sub]; rw [integral_sub (by fun_prop) (by fun_prop),sub_nonneg]
 --> ⊢ ∫ (a : Cf), ω a * (v a * ψ a ^ 2) ≤ ∫ (a : Cf), ω a * (k * ds c ψ a)
 refine (sl c i j h).integral_le (by fun_prop) (by fun_prop) fun x => ?_
 --> x : Cf
 --> ⊢ ∫ (y : Space), ω ((sl c i j h).put x y) * (v ((sl c i j h).put x y) * ψ ((sl c i j h).put x y) ^ 2) ≤ ∫ (y : Space), ω ((sl c i j h).put x y) * (k * ds c ψ ((sl c i j h).put x y))
 simp only [inv,integral_const_mul]
 --> ⊢ ω x * ∫ (a : Space), v ((sl c i j h).put x a) * ψ ((sl c i j h).put x a) ^ 2 ≤ ω x * (k * ∫ (a : Space), ds c ψ ((sl c i j h).put x a))
 rcases H x with z|⟨a,b⟩
 --> z : ω x = 0
 · simp [z]
 --> a : 0 ≤ ω x;  b : One k fun y => v ((sl c i j h).put x y)
 refine mul_le_mul_of_nonneg_left ?_ a
 --> ⊢ ∫ (a : Space), v ((sl c i j h).put x a) * ψ ((sl c i j h).put x a) ^ 2 ≤ k * ∫ (a : Space), ds c ψ ((sl c i j h).put x a)
 simpa only [gradSq,sl_pd c i j h t,ds] using b _ ((sl c i j h).test t x)
lemma sl_i (c i j h x y) (e:c 1=c 4) : (sl c i j h).put x y 1-(sl c i j h).put x y 4=x 1-x 4 := by simp [Slice.put,sl,e]
lemma lif1 (t:Test ψ) {k v} (o:One k v) (c:Fin 5→ℝ) (i j) (h:c i-c j=1) (wv:Weight fun x:Cf => v (x i-x j)) : Pos fun x => 1*(k*ds c ψ x-v (x i-x j)*ψ x^2) :=
 lif t c i j h k (fun _ => 1) _ (by fun_prop) wv (fun _ _ => rfl) fun x => .inr ⟨by simp,by simpa only [sl_g] using o⟩
def bar (k:ℚ) (a:Ex) := C k*(.X*(D a-a*a)+C 2*a)
lemma one_bar {k:ℚ} {a} (h:0<k ∧ bd a ∧ bd (D a)) (v:ℝ→ℝ) (wv:Weight fun y:Space => v ‖y‖) (H:∀ r>0,r*v r ≤ ev (bar k a) r) : One k fun y => v ‖y‖ := by
 intro u hu
 --> u : Space → ℝ;  hu : Test u
 --> ⊢ ∫ (y : Space), (fun y => v ‖y‖) y * u y ^ 2 ≤ ↑k * ∫ (y : Space), gradSq u y
 have := ea_s h.2.1; have := ea_s h.2.2
 --> this✝ : Slow (ea a);  this : Slow (ea (D a))
 refine le_trans (integral_mono_ae (wv.mul_rapid (by fun_prop)).integrable (by fun_prop) ?_) (one_rad (by exact_mod_cast h.1) h.2.1 h.2.2 u hu)
 --> ⊢ (fun y => (fun y => v ‖y‖) y * u y ^ 2) ≤ᵐ[volume] fun x => (fun y => ↑k * (ea (D a) ‖y‖ + 2 * ea a ‖y‖ / ‖y‖ - ea a ‖y‖ ^ 2)) x * u x ^ 2
 filter_upwards [volume.ae_ne (0:Space)] with y hy
 --> y : Space;  hy : y ≠ 0
 --> ⊢ v ‖y‖ * u y ^ 2 ≤ ↑k * (ea (D a) ‖y‖ + 2 * ea a ‖y‖ / ‖y‖ - ea a ‖y‖ ^ 2) * u y ^ 2
 have p := norm_pos_iff.2 hy
 --> p : 0 < ‖y‖
 refine mul_le_mul_of_nonneg_right (le_of_mul_le_mul_left ((H _ p).trans_eq ?_) p) (sq_nonneg _)
 --> ⊢ ev (bar k a) ‖y‖ = ‖y‖ * (↑k * (ea (D a) ‖y‖ + 2 * ea a ‖y‖ / ‖y‖ - ea a ‖y‖ ^ 2))
 simp [bar,ea]; field_simp; /-> ⊢ ↑k * (‖y‖ * (ev (D a) ‖y‖ - ev a ‖y‖ ^ 2) + ev a ‖y‖ * 2) = ↑k * (‖y‖ * ev (D a) ‖y‖ + ev a ‖y‖ * 2 - ‖y‖ * ev a ‖y‖ ^ 2) -/ ring
def Cen (k θ κ e:ℝ) := One k fun y => 1/‖y‖-θ*F κ ‖y‖-e
lemma cen (k θ κ e:ℚ) (a) (h:(0<k ∧ bd a ∧ bd (D a)) ∧ ck (wf κ (bar k a+C e*.X-C 1) (C θ*.X))) : Cen k θ κ e :=
 one_bar h.1 (fun r => 1/r-θ*F κ r-e) (by fun_prop) fun r p => by
  --> ⊢ r * (1 / r - ↑θ * F (↑κ) r - ↑e) ≤ ev (bar k a) r
  have := wf_p (ck_e h.2 p); simp at this
  --> this : 0 ≤ ev (bar k a) r + ↑e * r - 1 + ↑θ * r * F (↑κ) r
  linear_combination this+mul_inv_cancel₀ p.ne'
lemma dip0 {k θ κ e lo hi:ℝ} (h:0<k ∧ θ=0 ∧ lo=0) (b:ℚ) (H:hi ≤ 4*k^2*b ∧ k*b^2 ≤ e ∧ (0:ℝ) ≤ b) : Dip k θ κ e lo hi := by
 obtain ⟨k0,rfl,rfl⟩ := h
 --> k0 : 0 < k  ⊢ Dip k 0 κ e 0 hi
 obtain ⟨h1,h2,b0⟩ := H
 --> h1 : hi ≤ 4 * k ^ 2 * ↑b;  h2 : k * ↑b ^ 2 ≤ e;  b0 : 0 ≤ ↑b
 intro R Q l u
 --> R Q : Space;  l : 0 < ‖R - Q‖;  u : ‖R - Q‖ ≤ hi
 --> ⊢ One k fun y => 1 / ‖y - R‖ - 1 / ‖y - Q‖ - 0 * F κ ((‖y - R‖ + ‖y - Q‖) / 2) - e
 refine one_two k0 (b:=C b) rfl rfl (-‖R-Q‖/2/k) 0 l rfl (by fun_prop) fun x a c => ?_
 --> x : Space;  a : x ≠ R;  c : x ≠ Q
 --> ⊢ (1 / ‖x - R‖ - 1 / ‖x - Q‖ - 0 * F κ ((‖x - R‖ + ‖x - Q‖) / 2) - e) * (‖x - R‖ * ‖x - Q‖) ≤ k * (ang (-‖R - Q‖ / 2 / k) 0 ((‖x - Q‖ - ‖x - R‖) / ‖R - Q‖) + rad (C b) (‖R - Q‖ ^ 2 / 4) ((‖x - R‖ + ‖x - Q‖) / 2))
 have p := norm_sub_pos_iff.2 a; have q := norm_sub_pos_iff.2 c
 --> p : 0 < ‖x - R‖;  q : 0 < ‖x - Q‖
 have t1 := dist_triangle_left R Q x; have t2 := dist_triangle x R Q; have t3 := dist_triangle_right x R Q
 --> t1 : dist R Q ≤ dist x R + dist x Q;  t2 : dist x Q ≤ dist x R + dist R Q
 --> t3 : dist x R ≤ dist x Q + dist R Q
 simp only [dist_eq_norm] at t1 t2 t3
 --> t1 : ‖R - Q‖ ≤ ‖x - R‖ + ‖x - Q‖;  t2 : ‖x - Q‖ ≤ ‖x - R‖ + ‖R - Q‖;  t3 : ‖x - R‖ ≤ ‖x - Q‖ + ‖R - Q‖
 generalize ‖x-R‖=s at *; generalize ‖x-Q‖=t at *; generalize ‖R-Q‖=r at *
 --> s : ℝ;  p : 0 < s;  t : ℝ;  q : 0 < t;  r : ℝ;  l : 0 < r;  u : r ≤ hi;  t1 : r ≤ s + t
 --> t2 : t ≤ s + r;  t3 : s ≤ t + r
 --> ⊢ (1 / s - 1 / t - 0 * F κ ((s + t) / 2) - e) * (s * t) ≤ k * (ang (-r / 2 / k) 0 ((t - s) / r) + rad (C b) (r ^ 2 / 4) ((s + t) / 2))
 simp only [ang,rad,ea,cn_e (C b) _ rfl,ev_C]
 --> ⊢ … ≤ k * ((1 - ((t - s) / r) ^ 2) * (0 - (-r / 2 / k + 0 * ((t - s) / r)) ^ 2) - 2 * ((t - s) / r) * (-r / 2 / k + 0 * ((t - s) / r)) + ((((s + t) / 2) ^ 2 - r ^ 2 / 4) * (0 - ↑b ^ 2) + 2 * ((s + t) / 2) * ↑b))
 have i : (t-s)^2 ≤ r^2 := by nlinarith
 linear_combination (norm:=skip) (s*t)*h2+(k*b^2/4)*i+(k*b)*t1+(r/4/k)*(u.trans h1)+(1/4/k)*sq_nonneg (t-s)
 --> ⊢ … + (s * t * e + k * ↑b ^ 2 / 4 * r ^ 2 + k * ↑b * (s + t) + r / 4 / k * (4 * k ^ 2 * ↑b) + 1 / 4 / k * (t - s) ^ 2) - (… + (s * t * (k * ↑b ^ 2) + k * ↑b ^ 2 / 4 * (t - s) ^ 2 + k * ↑b * r + r / 4 / k * r + 1 / 4 / k * 0)) ≤ 0
 apply le_of_eq; field_simp; ring
lemma dip1 {k:ℚ} {θ κ e lo hi:ℝ} (h:Cen k (0:ℚ) (0:ℚ) e) (z:θ=0) : Dip k θ κ e lo hi := by
 intro R Q _ _ u hu
 --> R Q : Space;  a✝¹ : lo < ‖R - Q‖;  a✝ : ‖R - Q‖ ≤ hi;  u : Space → ℝ;  hu : Test u
 --> ⊢ ∫ (y : Space), (fun y => 1 / ‖y - R‖ - 1 / ‖y - Q‖ - θ * F κ ((‖y - R‖ + ‖y - Q‖) / 2) - e) y * u y ^ 2 ≤ ↑k * ∫ (y : Space), gradSq u y
 have s := similarity₁ (.refl ℝ Space) R one_pos u
 --> s : ∫ (y : Space), u (1 • (LinearIsometryEquiv.refl ℝ Space) y + R) = (∫ (y : Space), u y) / 1 ^ 3 ∧ (Test u → Test fun y => u (1 • (LinearIsometryEquiv.refl ℝ Space) y + R)) ∧ ∀ (y : Space), gradSq (fun y => u (1 • (LinearIsometryEquiv.refl ℝ Space) y + R)) y = 1 ^ 2 * gradSq u (1 • (LinearIsometryEquiv.refl ℝ Space) y + R)
 simp only [one_smul,LinearIsometryEquiv.coe_refl,id,one_pow,one_mul] at s
 --> s : ∫ (y : Space), u (y + R) = (∫ (y : Space), u y) / 1 ∧ (Test u → Test fun y => u (y + R)) ∧ ∀ (y : Space), gradSq (fun y => u (y + R)) y = gradSq u (y + R)
 have := h _ (s.2.1 hu)
 --> this : ∫ (y : Space), (fun y => 1 / ‖y‖ - ↑0 * F ↑0 ‖y‖ - e) y * u (y + R) ^ 2 ≤ ↑k * ∫ (y : Space), gradSq (fun y => u (y + R)) y
 simp only [s.2.2,integral_add_right_eq_self,Rat.cast_zero,zero_mul,sub_zero,z] at this ⊢
 --> this : ∫ (y : Space), (1 / ‖y‖ - e) * u (y + R) ^ 2 ≤ ↑k * ∫ (x : Space), gradSq u x
 --> ⊢ ∫ (y : Space), (1 / ‖y - R‖ - 1 / ‖y - Q‖ - e) * u y ^ 2 ≤ ↑k * ∫ (y : Space), gradSq u y
 refine le_trans ?_ this
 --> ⊢ ∫ (y : Space), (1 / ‖y - R‖ - 1 / ‖y - Q‖ - e) * u y ^ 2 ≤ ∫ (y : Space), (1 / ‖y‖ - e) * u (y + R) ^ 2
 conv_rhs => rw [←integral_sub_right_eq_self _ R]
 --> ⊢ … ≤ ∫ (x : Space), (1 / ‖x - R‖ - e) * u (x - R + R) ^ 2 ∂volume
 simp only [sub_add_cancel]
 --> ⊢ ∫ (y : Space), (1 / ‖y - R‖ - 1 / ‖y - Q‖ - e) * u y ^ 2 ≤ ∫ (x : Space), (1 / ‖x - R‖ - e) * u x ^ 2 ∂volume
 refine integral_mono (by fun_prop) (by fun_prop) fun y => ?_
 --> y : Space  ⊢ (1 / ‖y - R‖ - 1 / ‖y - Q‖ - e) * u y ^ 2 ≤ (1 / ‖y - R‖ - e) * u y ^ 2
 dsimp only; gcongr; /-> ⊢ 1 / ‖y - R‖ - 1 / ‖y - Q‖ ≤ 1 / ‖y - R‖ -/ simp
def Cell (lo hi e:ℝ) := ∀ ψ:Cf→ℝ,Test ψ → ∀ w:ℝ→ℝ,Slow w → (∀ r,w r=0 ∨ 0 ≤ w r ∧ lo<r ∧ r ≤ hi) → Pos fun x => w ‖x 1-x 4‖*(kin ψ x-ds cr ψ x/2+(V x+1/‖x 1-x 4‖+e)*ψ x^2)
lemma rep {k:ℝ} (h:0 ≤ k) (a b c:Space) (p:0<‖b-c‖) : F k ‖a-b‖+F k ‖a-c‖ ≤ 1/‖b-c‖ :=
 F_le h (norm_nonneg _) (norm_nonneg _) p (by simpa only [dist_eq_norm] using dist_triangle_left b c a)
lemma cell {k1 k2 k3 θ1 θ2 θ3 κ1 κ2 κ3 e1 e2 e3 lo hi e:ℝ} (A:Cen k1 θ1 κ1 e1) (B:Dip k2 θ2 κ2 e2 lo hi) (G:Dip k3 θ3 κ3 e3 lo hi) (a b c d f:Fin 5→ℝ)
 (h:(a 0-a 2=1 ∧ a 1=a 4) ∧ (b 0-b 3=1 ∧ b 1=b 4) ∧ (c 1-c 2=1 ∧ c 1=c 4) ∧ (d 1-d 3=1 ∧ d 1=d 4) ∧ (f 0-f 4=1 ∧ f 1=f 4) ∧ 0 ≤ θ1 ∧ 0 ≤ θ2 ∧ 0 ≤ κ1 ∧ 0 ≤ κ2 ∧ θ2=1-θ1 ∧ θ3=0 ∧ e=2*e1+2*e2+e3)
 (q:∀ p,k1*(dt a p^2+dt b p^2)+k2*(dt c p^2+dt d p^2)+k3*dt f p^2+dt cr p^2/2 ≤ kq p) : Cell lo hi e := by
 obtain ⟨ha,hb,hc,hd,hf,t1,t2,u1,u2,rfl,rfl,rfl⟩ := h
 --> ha : a 0 - a 2 = 1 ∧ a 1 = a 4;  hb : b 0 - b 3 = 1 ∧ b 1 = b 4;  hc : c 1 - c 2 = 1 ∧ c 1 = c 4
 --> hd : d 1 - d 3 = 1 ∧ d 1 = d 4;  hf : f 0 - f 4 = 1 ∧ f 1 = f 4;  t1 : 0 ≤ θ1;  u1 : 0 ≤ κ1
 --> u2 : 0 ≤ κ2;  B : Dip k2 (1 - θ1) κ2 e2 lo hi;  t2 : 0 ≤ 1 - θ1;  G : Dip k3 0 κ3 e3 lo hi
 --> ⊢ Cell lo hi (2 * e1 + 2 * e2 + e3)
 intro ψ t w sw hw
 --> ψ : Cf → ℝ;  t : Test ψ;  w : ℝ → ℝ;  sw : Slow w
 --> hw : ∀ (r : ℝ), w r = 0 ∨ 0 ≤ w r ∧ lo < r ∧ r ≤ hi
 --> ⊢ Pos fun x => w ‖x 1 - x 4‖ * (kin ψ x - ds cr ψ x / 2 + (V x + 1 / ‖x 1 - x 4‖ + (2 * e1 + 2 * e2 + e3)) * ψ x ^ 2)
 have L (c:Fin 5→ℝ) (i j) (h:c i-c j=1 ∧ c 1=c 4) {k} (v:Space→Space→ℝ) (o:∀ R,lo<‖R‖ → ‖R‖ ≤ hi → One k (v R)) (wv:Weight fun x:Cf => v (x 1-x 4) (x i-x j)) :=
  lif t c i j h.1 k (fun x => w ‖x 1-x 4‖) _ (by fun_prop) wv (fun x y => by simp only [sl_i _ _ _ _ _ _ h.2]) fun x => (hw _).imp_right fun z => ⟨z.1,by simpa only [sl_i _ _ _ _ _ _ h.2,sl_g] using o _ z.2.1 z.2.2⟩
 --> L : ∀ (c : Fin 5 → ℝ) (i j : Fin 5), c i - c j = 1 ∧ c 1 = c 4 → ∀ {k : ℝ} (v : Space → Space → ℝ), (∀ (R : Space), lo < ‖R‖ → ‖R‖ ≤ hi → One k (v R)) → (Weight fun x => v (x 1 - x 4) (x i - x j)) → Pos fun x => w ‖x 1 - x 4‖ * (k * ds c ψ x - v (x 1 - x 4) (x i - x j) * ψ x ^ 2)
 have i1 := L a 0 2 ha _ (fun _ _ _ => A) (by fun_prop)
 --> i1 : Pos fun x => w ‖x 1 - x 4‖ * (k1 * ds a ψ x - (1 / ‖x 0 - x 2‖ - θ1 * F κ1 ‖x 0 - x 2‖ - e1) * ψ x ^ 2)
 have i2 := L b 0 3 hb _ (fun _ _ _ => A) (by fun_prop)
 --> i2 : Pos fun x => w ‖x 1 - x 4‖ * (k1 * ds b ψ x - (1 / ‖x 0 - x 3‖ - θ1 * F κ1 ‖x 0 - x 3‖ - e1) * ψ x ^ 2)
 have B' (R:Space) (l:lo<‖R‖) (u:‖R‖ ≤ hi) := B 0 R (by simpa) (by simpa)
 --> B' : ∀ (R : Space), lo < ‖R‖ → ‖R‖ ≤ hi → One k2 fun y => 1 / ‖y - 0‖ - 1 / ‖y - R‖ - (1 - θ1) * F κ2 ((‖y - 0‖ + ‖y - R‖) / 2) - e2
 have G' (R:Space) (l:lo<‖R‖) (u:‖R‖ ≤ hi) := G 0 R (by simpa) (by simpa)
 --> G' : ∀ (R : Space), lo < ‖R‖ → ‖R‖ ≤ hi → One k3 fun y => 1 / ‖y - 0‖ - 1 / ‖y - R‖ - 0 * F κ3 ((‖y - 0‖ + ‖y - R‖) / 2) - e3
 simp only [zero_mul,sub_zero] at B' G'
 --> B' : ∀ (R : Space), lo < ‖R‖ → ‖R‖ ≤ hi → One k2 fun y => 1 / ‖y‖ - 1 / ‖y - R‖ - (1 - θ1) * F κ2 ((‖y‖ + ‖y - R‖) / 2) - e2
 --> G' : ∀ (R : Space), lo < ‖R‖ → ‖R‖ ≤ hi → One k3 fun y => 1 / ‖y‖ - 1 / ‖y - R‖ - e3
 have i3 := L c 1 2 hc _ B' (by simp only [sub_sub_sub_cancel_left]; /-> ⊢ Weight fun x => 1 / ‖x 1 - x 2‖ - 1 / ‖x 4 - x 2‖ - (1 - θ1) * F κ2 ((‖x 1 - x 2‖ + ‖x 4 - x 2‖) / 2) - e2 -/ fun_prop)
 --> i3 : Pos fun x => w ‖x 1 - x 4‖ * (k2 * ds c ψ x - (1 / ‖x 1 - x 2‖ - 1 / ‖x 1 - x 2 - (x 1 - x 4)‖ - (1 - θ1) * F κ2 ((‖x 1 - x 2‖ + ‖x 1 - x 2 - (x 1 - x 4)‖) / 2) - e2) * ψ x ^ 2)
 have i4 := L d 1 3 hd _ B' (by simp only [sub_sub_sub_cancel_left]; /-> ⊢ Weight fun x => 1 / ‖x 1 - x 3‖ - 1 / ‖x 4 - x 3‖ - (1 - θ1) * F κ2 ((‖x 1 - x 3‖ + ‖x 4 - x 3‖) / 2) - e2 -/ fun_prop)
 --> i4 : Pos fun x => w ‖x 1 - x 4‖ * (k2 * ds d ψ x - (1 / ‖x 1 - x 3‖ - 1 / ‖x 1 - x 3 - (x 1 - x 4)‖ - (1 - θ1) * F κ2 ((‖x 1 - x 3‖ + ‖x 1 - x 3 - (x 1 - x 4)‖) / 2) - e2) * ψ x ^ 2)
 have i5 := L f 0 4 hf _ G' (by simp only [sub_sub_sub_cancel_right]; /-> ⊢ Weight fun x => 1 / ‖x 0 - x 4‖ - 1 / ‖x 0 - x 1‖ - e3 -/ fun_prop)
 --> i5 : Pos fun x => w ‖x 1 - x 4‖ * (k3 * ds f ψ x - (1 / ‖x 0 - x 4‖ - 1 / ‖x 0 - x 4 - (x 1 - x 4)‖ - e3) * ψ x ^ 2)
 have := kin_r t.trial; have := ds_r cr t.trial
 --> this✝ : Rapid (kin ψ);  this : Rapid (ds cr ψ)
 refine ((((i1.add i2).add i3).add i4).add i5).mono (by fun_prop) fun x n => ?_
 --> x : Cf;  n : ∀ (i j : Fin 5), i ≠ j → 0 < ‖x i - x j‖  ⊢ (long)
 have r1 := rep u1 (x 0) _ _ (n 2 3 (by decide))
 --> r1 : F κ1 ‖x 0 - x 2‖ + F κ1 ‖x 0 - x 3‖ ≤ 1 / ‖x 2 - x 3‖  ⊢ (long)
 have r2 := F_le u2 (s:=(‖x 1-x 2‖+‖x 4-x 2‖)/2) (t:=(‖x 1-x 3‖+‖x 4-x 3‖)/2) (by positivity) (by positivity) (n 2 3 (by decide)) (by simp only [←dist_eq_norm]; /-> ⊢ dist (x 2) (x 3) ≤ (dist (x 1) (x 2) + dist (x 4) (x 2)) / 2 + (dist (x 1) (x 3) + dist (x 4) (x 3)) / 2 -/ linarith only [dist_triangle_left (x 2) (x 3) (x 1),dist_triangle_left (x 2) (x 3) (x 4)])
 --> r2 : F κ2 ((‖x 1 - x 2‖ + ‖x 4 - x 2‖) / 2) + F κ2 ((‖x 1 - x 3‖ + ‖x 4 - x 3‖) / 2) ≤ 1 / ‖x 2 - x 3‖
 --> ⊢ (long)
 have Q (k) := q fun i => pd (unitOf i k) ψ x
 --> Q : ∀ (k : Fin 3), k1 * ((dt a fun i => pd (unitOf i k) ψ x) ^ 2 + (dt b fun i => pd (unitOf i k) ψ x) ^ 2) + k2 * ((dt c fun i => pd (unitOf i k) ψ x) ^ 2 + (dt d fun i => pd (unitOf i k) ψ x) ^ 2) + k3 * (dt f fun i => pd (unitOf i k) ψ x) ^ 2 + (dt cr fun i => pd (unitOf i k) ψ x) ^ 2 / 2 ≤ kq fun i => pd (unitOf i k) ψ x
 --> ⊢ (long)
 simp only [sub_sub_sub_cancel_left,sub_sub_sub_cancel_right,norm_sub_rev (x 4),norm_sub_rev (x 0) (x 1),kin,ds,V,Fin.sum_univ_three] at r2 ⊢
 --> r2 : F κ2 ((‖x 1 - x 2‖ + ‖x 2 - x 4‖) / 2) + F κ2 ((‖x 1 - x 3‖ + ‖x 3 - x 4‖) / 2) ≤ 1 / ‖x 2 - x 3‖
 --> ⊢ (long)
 have w0 : 0 ≤ w ‖x 1-x 4‖ := (hw _).elim (·.ge) (·.1)
 linear_combination w ‖x 1-x 4‖*(Q 0+Q 1+Q 2+ψ x^2*(θ1*r1+(1-θ1)*r2))
def Up (E:Ex) (hi:ℝ) := ∀ ψ:Cf→ℝ,Test ψ → ∀ w:ℝ→ℝ,Slow w → (∀ r,w r=0 ∨ 0 ≤ w r ∧ 0<r ∧ r ≤ hi) → Pos fun x => w ‖x 1-x 4‖*(kin ψ x-ds cr ψ x/2+(V x+1/‖x 1-x 4‖+ea E ‖x 1-x 4‖)*ψ x^2)
lemma up0 (E) : Up E (0:ℚ) := by
 intro ψ t w _ h
 --> ψ : Cf → ℝ;  t : Test ψ;  w : ℝ → ℝ;  a✝ : Slow w;  h : ∀ (r : ℝ), w r = 0 ∨ 0 ≤ w r ∧ 0 < r ∧ r ≤ ↑0
 --> ⊢ Pos fun x => w ‖x 1 - x 4‖ * (kin ψ x - ds cr ψ x / 2 + (V x + 1 / ‖x 1 - x 4‖ + ea E ‖x 1 - x 4‖) * ψ x ^ 2)
 have this (r) : w r=0 := (h r).resolve_right (by push_cast; intro h; /-> r : ℝ;  h : 0 ≤ w r ∧ 0 < r ∧ r ≤ 0  ⊢ False -/ linarith [h.2.1,h.2.2])
 constructor <;> simp [this]
def eQ : Ex → ℚ → ℚ
 | .c a,_ => a | .X,x => x | .t m n,x => (m+1+n*x)⁻¹
 | .add a b,x => eQ a x+eQ b x | .mul a b,x => eQ a x*eQ b x
lemma eQ_e (e x) : (eQ e x:ℝ)=ev e x := by induction e <;> simp [eQ,ev, *]
lemma sind {w:ℝ→ℝ} (s:Slow w) {I} (m:MeasurableSet I) : Slow fun r => w r*I.indicator 1 r :=
 s.mul (.of_bounded (measurable_one.indicator m) 1 fun x => by by_cases h:x∈I <;> simp [h])
lemma up1 {E} (H:bd E ∧ ck (D E)) {lo e:ℚ} {hi} (A:Up E lo) (B:Cell lo hi e) (h:0 ≤ lo ∧ e ≤ eQ E lo) : Up E hi := by
 obtain ⟨l0,h⟩ := h
 --> l0 : 0 ≤ lo;  h : e ≤ eQ E lo
 rify at l0 h; rw [eQ_e] at h
 --> l0 : 0 ≤ ↑lo;  h : ↑e ≤ ev E ↑lo
 have mo : MonotoneOn (ev E) (Set.Ici 0) := monotoneOn_of_hasDerivWithinAt_nonneg (convex_Ici 0) (fun x h => (D_e E h).continuousAt.continuousWithinAt) (fun x h => (D_e E (interior_subset h)).hasDerivWithinAt) fun x h => ck_e H.2 (by simpa using h)
 intro ψ t w s hw
 --> ψ : Cf → ℝ;  t : Test ψ;  w : ℝ → ℝ;  s : Slow w;  hw : ∀ (r : ℝ), w r = 0 ∨ 0 ≤ w r ∧ 0 < r ∧ r ≤ hi
 --> ⊢ Pos fun x => w ‖x 1 - x 4‖ * (kin ψ x - ds cr ψ x / 2 + (V x + 1 / ‖x 1 - x 4‖ + ea E ‖x 1 - x 4‖) * ψ x ^ 2)
 have := kin_r t.trial; have := ds_r cr t.trial; have := ea_s H.1
 --> this✝¹ : Rapid (kin ψ);  this✝ : Rapid (ds cr ψ);  this : Slow (ea E)
 refine ((A ψ t _ (sind s (measurableSet_Iic (a:=(lo:ℝ)))) ?_).add (B ψ t _ (sind s (measurableSet_Ioi (a:=(lo:ℝ)))) ?_)).mono (by fun_prop) fun x _ => ?_
 --> ⊢ ∀ (r : ℝ), w r * (Set.Iic ↑lo).indicator 1 r = 0 ∨ 0 ≤ w r * (Set.Iic ↑lo).indicator 1 r ∧ 0 < r ∧ r ≤ ↑lo
 · intro r; have := hw r; simp [Set.indicator_apply]; /-> r : ℝ;  this : w r = 0 ∨ 0 ≤ w r ∧ 0 < r ∧ r ≤ hi  ⊢ (r ≤ ↑lo → w r = 0) ∨ (0 ≤ if r ≤ ↑lo then w r else 0) ∧ 0 < r ∧ r ≤ ↑lo -/ grind
 --> ⊢ ∀ (r : ℝ), w r * (Set.Ioi ↑lo).indicator 1 r = 0 ∨ 0 ≤ w r * (Set.Ioi ↑lo).indicator 1 r ∧ ↑lo < r ∧ r ≤ hi
 · intro r; have := hw r; simp [Set.indicator_apply]; /-> r : ℝ;  this : w r = 0 ∨ 0 ≤ w r ∧ 0 < r ∧ r ≤ hi  ⊢ (↑lo < r → w r = 0) ∨ (0 ≤ if ↑lo < r then w r else 0) ∧ ↑lo < r ∧ r ≤ hi -/ grind
 --> x : Cf;  x✝ : ∀ (i j : Fin 5), i ≠ j → 0 < ‖x i - x j‖
 --> ⊢ w ‖x 1 - x 4‖ * (Set.Iic ↑lo).indicator 1 ‖x 1 - x 4‖ * … + w ‖x 1 - x 4‖ * (Set.Ioi ↑lo).indicator 1 ‖x 1 - x 4‖ * (kin ψ x - ds cr ψ x / 2 + (V x + 1 / ‖x 1 - x 4‖ + ↑e) * ψ x ^ 2) ≤ w ‖x 1 - x 4‖ * (kin ψ x - ds cr ψ x / 2 + (V x + 1 / ‖x 1 - x 4‖ + ea E ‖x 1 - x 4‖) * ψ x ^ 2)
 generalize ‖x 1-x 4‖=r
 --> r : ℝ
 --> ⊢ w r * (Set.Iic ↑lo).indicator 1 r * (kin ψ x - ds cr ψ x / 2 + (V x + 1 / r + ea E r) * ψ x ^ 2) + w r * (Set.Ioi ↑lo).indicator 1 r * (kin ψ x - ds cr ψ x / 2 + (V x + 1 / r + ↑e) * ψ x ^ 2) ≤ w r * (kin ψ x - ds cr ψ x / 2 + (V x + 1 / r + ea E r) * ψ x ^ 2)
 rcases hw r with z|⟨w0,r0,_⟩
 --> z : w r = 0
 · simp [z]
 --> w0 : 0 ≤ w r;  r0 : 0 < r;  right✝ : r ≤ hi
 rcases le_or_gt r lo with c|c
 --> c : r ≤ ↑lo
 · simp [c]
 --> c : ↑lo < r
 · have := h.trans (mo l0 r0.le c.le)
   --> this : ↑e ≤ ev E r
   simp [c,ea_e _ r0.le]; /-> ⊢ w r * (kin ψ x - ds cr ψ x / 2 + (V x + r⁻¹ + ↑e) * ψ x ^ 2) ≤ w r * (kin ψ x - ds cr ψ x / 2 + (V x + r⁻¹ + ev E r) * ψ x ^ 2) -/ gcongr
lemma upAll {E} (H:∀ h,Up E h) (t:Test ψ) {w:ℝ→ℝ} (s:Slow w) (p:∀ r>0,0 ≤ w r) : Pos fun x => w ‖x 1-x 4‖*(kin ψ x-ds cr ψ x/2+(V x+1/‖x 1-x 4‖+ea E ‖x 1-x 4‖)*ψ x^2) := by
 obtain ⟨R,hR⟩ := IsCompact.exists_bound_of_continuousOn t.compact (f:=fun x:Cf => x 1-x 4) (by fun_prop)
 --> R : ℝ;  hR : ∀ x ∈ tsupport ψ, ‖x 1 - x 4‖ ≤ R
 have L {f g:Cf→ℝ} (a:Pos f) (h:f=ᵐ[volume] g) : Pos g := ⟨a.i.congr h,integral_congr_ae h ▸ a.p⟩
 refine L (H R ψ t _ (sind s (measurableSet_Ioc (a:=0) (b:=R))) fun r => by have := p r; simp [Set.indicator_apply]; grind) ?_
 --> ⊢ (fun x => w ‖x 1 - x 4‖ * (Set.Ioc 0 R).indicator 1 ‖x 1 - x 4‖ * …) =ᵐ[volume] fun x => w ‖x 1 - x 4‖ * (kin ψ x - ds cr ψ x / 2 + (V x + 1 / ‖x 1 - x 4‖ + ea E ‖x 1 - x 4‖) * ψ x ^ 2)
 filter_upwards [ae_distinct] with x n
 --> x : Cf;  n : ∀ (i j : Fin 5), i ≠ j → x i ≠ x j
 --> ⊢ w ‖x 1 - x 4‖ * (Set.Ioc 0 R).indicator 1 ‖x 1 - x 4‖ * (kin ψ x - ds cr ψ x / 2 + (V x + 1 / ‖x 1 - x 4‖ + ea E ‖x 1 - x 4‖) * ψ x ^ 2) = w ‖x 1 - x 4‖ * (kin ψ x - ds cr ψ x / 2 + (V x + 1 / ‖x 1 - x 4‖ + ea E ‖x 1 - x 4‖) * ψ x ^ 2)
 by_cases h:x∈tsupport ψ
 --> h : x ∈ tsupport ψ
 · simp [hR x h,sub_ne_zero.2 (n 1 4 (by decide))]
 --> h : x ∉ tsupport ψ
 · simp [kin,kq,ds,dt,pd,fderiv_of_notMem_tsupport ℝ h,image_eq_zero_of_notMem_tsupport h]
def K (ψ:Cf→ℝ) := ∫ x,kin ψ x
def Glob (w:ℝ→ℝ) (s l c:ℝ) := ∀ ψ:Cf→ℝ,Test ψ → mean (fun x => w ‖x 1-x 2‖) ψ+mean (fun x => w ‖x 1-x 3‖) ψ+mean (fun x => w ‖x 1-x 4‖) ψ ≤ s*K ψ+l*mean V ψ+3*c*∫ x,ψ x^2
def vv (l l1 κ κ3 r:ℝ) := l*(1/r-F κ3 r/3)-2*l1*F κ r
lemma glob {k1 k2 l1 l2 κ1 κ2 κ3 s z y0:ℝ} {w:ℝ→ℝ} (W:∀ j:Fin 5,Weight fun x:Cf => w ‖x 1-x j‖)
 (A:One k1 fun y => w ‖y‖+vv (l1+l2) l1 κ1 κ3 ‖y‖-y0) (B:One k2 fun y => vv (l1+l2) l2 κ2 κ3 ‖y‖-z) (a b c d e f:Fin 5→ℝ)
 (h:a 1-a 2=1 ∧ b 1-b 3=1 ∧ c 1-c 4=1 ∧ d 0-d 2=1 ∧ e 0-e 3=1 ∧ f 0-f 4=1 ∧ 0 ≤ l1 ∧ 0 ≤ l2 ∧ 0 ≤ κ1 ∧ 0 ≤ κ2 ∧ 0 ≤ κ3)
 (q:∀ p,k1*(dt a p^2+dt b p^2+dt c p^2)+k2*(dt d p^2+dt e p^2+dt f p^2) ≤ s*kq p) : Glob w s (l1+l2) (y0+z) := by
 obtain ⟨ha,hb,hc,hd,he,hf,t1,t2,u1,u2,u3⟩ := h
 --> ha : a 1 - a 2 = 1;  hb : b 1 - b 3 = 1;  hc : c 1 - c 4 = 1;  hd : d 0 - d 2 = 1;  he : e 0 - e 3 = 1
 --> hf : f 0 - f 4 = 1;  t1 : 0 ≤ l1;  t2 : 0 ≤ l2;  u1 : 0 ≤ κ1;  u2 : 0 ≤ κ2;  u3 : 0 ≤ κ3
 intro ψ t
 --> ψ : Cf → ℝ;  t : Test ψ
 --> ⊢ mean (fun x => w ‖x 1 - x 2‖) ψ + mean (fun x => w ‖x 1 - x 3‖) ψ + mean (fun x => w ‖x 1 - x 4‖) ψ ≤ s * K ψ + (l1 + l2) * mean V ψ + 3 * (y0 + z) * ∫ (x : Cf), ψ x ^ 2
 have L (c j h) := lif1 t A c 1 j h (((W j).add (g:=fun x:Cf => vv (l1+l2) l1 κ1 κ3 ‖x 1-x j‖) (by unfold vv; fun_prop)).sub (.const y0))
 --> L : ∀ (c : Fin 5 → ℝ) (j : Fin 5), c 1 - c j = 1 → Pos fun x => 1 * (k1 * ds c ψ x - (w ‖x 1 - x j‖ + vv (l1 + l2) l1 κ1 κ3 ‖x 1 - x j‖ - y0) * ψ x ^ 2)
 have M (c j h) := lif1 t B c 0 j h (by unfold vv; /-> q : ∀ (p : Fin 5 → ℝ), k1 * (dt a p ^ 2 + dt b p ^ 2 + dt c✝ p ^ 2) + … ≤ s * kq p;  hc : c✝ 1 - c✝ 4 = 1;  j : Fin 5;  h : c 0 - c j = 1  ⊢ Weight fun x => (l1 + l2) * (1 / ‖x 0 - x j‖ - F κ3 ‖x 0 - x j‖ / 3) - 2 * l2 * F κ2 ‖x 0 - x j‖ - z -/ fun_prop)
 --> M : ∀ (c : Fin 5 → ℝ) (j : Fin 5), c 0 - c j = 1 → Pos fun x => 1 * (k2 * ds c ψ x - (vv (l1 + l2) l2 κ2 κ3 ‖x 0 - x j‖ - z) * ψ x ^ 2)
 have := kin_r t.trial
 --> this : Rapid (kin ψ)
 obtain ⟨U,hU⟩ : ∃ U:Fin 5→Cf→ℝ,∀ j x,w ‖x 1-x j‖=U j x := ⟨_,fun _ _ => rfl⟩
 have W' (j) : Weight (U j) := by simpa only [hU] using W j
 have P := (((((L a 2 ha).add (L b 3 hb)).add (L c 4 hc)).add (M d 2 hd)).add (M e 3 he)).add (M f 4 hf) |>.mono (g:=fun x => s*kin ψ x+(l1+l2)*(V x*ψ x^2)+3*(y0+z)*ψ x^2-U 2 x*ψ x^2-U 3 x*ψ x^2-U 4 x*ψ x^2) (by fun_prop) fun x n => by
  --> x : Cf;  n : ∀ (i j : Fin 5), i ≠ j → 0 < ‖x i - x j‖  ⊢ (long)
  have Q (k) := q fun i => pd (unitOf i k) ψ x
  --> Q : ∀ (k : Fin 3), k1 * ((dt a fun i => pd (unitOf i k) ψ x) ^ 2 + (dt b fun i => pd (unitOf i k) ψ x) ^ 2 + (dt c fun i => pd (unitOf i k) ψ x) ^ 2) + k2 * ((dt d fun i => pd (unitOf i k) ψ x) ^ 2 + (dt e fun i => pd (unitOf i k) ψ x) ^ 2 + (dt f fun i => pd (unitOf i k) ψ x) ^ 2) ≤ s * kq fun i => pd (unitOf i k) ψ x
  --> ⊢ (long)
  have R (i j) (h:i≠j) := add_le_add (mul_le_mul_of_nonneg_left (rep u1 (x 1) _ _ (n i j h)) t1) (mul_le_mul_of_nonneg_left (rep u2 (x 0) _ _ (n i j h)) t2)
  --> R : ∀ (i j : Fin 5), i ≠ j → l1 * (F κ1 ‖x 1 - x i‖ + F κ1 ‖x 1 - x j‖) + l2 * (F κ2 ‖x 0 - x i‖ + F κ2 ‖x 0 - x j‖) ≤ l1 * (1 / ‖x i - x j‖) + l2 * (1 / ‖x i - x j‖)
  --> ⊢ (long)
  have S (j) : F κ3 ‖x 1-x j‖+F κ3 ‖x 0-x j‖ ≤ 1/‖x 1-x 0‖ := by simpa only [norm_sub_rev (x j)] using rep u3 (x j) _ _ (n 1 0 (by decide))
  simp only [←hU,kin,ds,V,vv,Fin.sum_univ_three]
  linear_combination Q 0+Q 1+Q 2+ψ x^2*(R 2 3 (by decide)+R 2 4 (by decide)+R 3 4 (by decide)+((l1+l2)/3)*(S 2+S 3+S 4))
 --> P : Pos fun x => s * kin ψ x + (l1 + l2) * (V x * ψ x ^ 2) + 3 * (y0 + z) * ψ x ^ 2 - U 2 x * ψ x ^ 2 - U 3 x * ψ x ^ 2 - U 4 x * ψ x ^ 2
 have P := P.p
 --> P : 0 ≤ ∫ (x : Cf), …
 simp (disch:=fun_prop) only [integral_add,integral_sub,integral_const_mul] at P
 --> P : 0 ≤ (((((s * ∫ (a : Cf), kin ψ a) + (l1 + l2) * ∫ (a : Cf), V a * ψ a ^ 2) + 3 * (y0 + z) * ∫ (a : Cf), ψ a ^ 2) - ∫ (a : Cf), U 2 a * ψ a ^ 2) - ∫ (a : Cf), U 3 a * ψ a ^ 2) - ∫ (a : Cf), U 4 a * ψ a ^ 2
 simp only [mean,hU,K]; /-> ⊢ ((∫ (x : Fin 5 → Space), U 2 x * ψ x ^ 2) + ∫ (x : Fin 5 → Space), U 3 x * ψ x ^ 2) + ∫ (x : Fin 5 → Space), U 4 x * ψ x ^ 2 ≤ ((s * ∫ (x : Cf), kin ψ x) + (l1 + l2) * ∫ (x : Fin 5 → Space), V x * ψ x ^ 2) + 3 * (y0 + z) * ∫ (x : Cf), ψ x ^ 2 -/ linarith only [P]
end
end Z
end

-- Module G
section
namespace Z
open QM Set Real
noncomputable section
def ga (k r:ℝ) := k^3/√π*exp (-k^2*r^2)
@[fun_prop] lemma ga_s (k) : Slow (ga k) := (Tempered.exp (f:=fun r:ℝ => -k^2*r^2) (by fun_prop) 0 fun x => by nlinarith [sq_nonneg (k*x)]).slow.const_mul _
lemma mass : ∃ (m:ℝ→ℝ) (c:ℝ),0 ≤ c ∧ (∀ x,HasDerivAt m (4/√π*(x^2*exp (-x^2))) x) ∧ ∀ x>0,0 ≤ m x ∧ m x ≤ 1 ∧ m x ≤ c*x^2 ∧ 1-m x ≤ c/x := by
 let f (x:ℝ) := 4/√π*(x^2*exp (-x^2))
 have fc : Continuous f := by fun_prop
 have f0 (x) : 0 ≤ f x := by positivity
 have I (n:ℕ) : IntegrableOn (fun x:ℝ => 4/√π*(x^n*exp (-x^2))) (Ioi 0) := by
  apply Integrable.const_mul
  --> ⊢ Integrable (fun x => x ^ n * rexp (-x ^ 2)) (volume.restrict (Ioi 0))
  simpa [IntegrableOn] using integrableOn_rpow_mul_exp_neg_mul_sq one_pos (s:=n) (by linarith [n.cast_nonneg (α:=ℝ)])
 have one : ∫ x in Ioi 0,f x=1 := by
  have := integral_rpow_mul_exp_neg_rpow (p:=2) (q:=2) (by norm_num) (by norm_num)
  --> this : ∫ (x : ℝ) in Ioi 0, x ^ 2 * rexp (-x ^ 2) = 1 / 2 * Gamma ((2 + 1) / 2)
  rw [show ((2:ℝ)+1)/2=1/2+1 by norm_num,Real.Gamma_add_one (by norm_num),Real.Gamma_one_half_eq] at this
  --> this : ∫ (x : ℝ) in Ioi 0, x ^ 2 * rexp (-x ^ 2) = 1 / 2 * (1 / 2 * √π)
  simp only [rpow_two] at this
  simp only [f,integral_const_mul,this]; field_simp; /-> ⊢ 4 = 2 ^ 2 -/ norm_num
 let c := ∫ x in Ioi (0:ℝ),4/√π*(x^3*exp (-x^2))
 refine ⟨fun x => ∫ t in 0..x,f t,max c (max 1 (4/√π)),by positivity,fun x => (fc.integral_hasStrictDerivAt 0 x).hasDerivAt,fun x hx => ?_⟩
 --> x : ℝ;  hx : x > 0
 --> ⊢ 0 ≤ (fun x => ∫ (t : ℝ) in 0..x, f t) x ∧ (fun x => ∫ (t : ℝ) in 0..x, f t) x ≤ 1 ∧ (fun x => ∫ (t : ℝ) in 0..x, f t) x ≤ max c (max 1 (4 / √π)) * x ^ 2 ∧ 1 - (fun x => ∫ (t : ℝ) in 0..x, f t) x ≤ max c (max 1 (4 / √π)) / x
 have sub := Ioi_subset_Ioi hx.le
 --> sub : Ioi x ⊆ Ioi 0
 have sp := intervalIntegral.integral_interval_add_Ioi (f:=f) (I 2) ((I 2).mono_set sub)
 --> sp : (∫ (x : ℝ) in 0..x, f x) + ∫ (x : ℝ) in Ioi x, f x ∂volume = ∫ (x : ℝ) in Ioi 0, f x ∂volume
 have t0 : 0 ≤ ∫ t in Ioi x,f t := integral_nonneg f0
 have le1 : ∫ t in 0..x,f t ≤ 1 := by linarith
 refine ⟨intervalIntegral.integral_nonneg hx.le fun _ _ => f0 _,le1,?_,?_⟩
 --> ⊢ (fun x => ∫ (t : ℝ) in 0..x, f t) x ≤ max c (max 1 (4 / √π)) * x ^ 2
 · rcases le_total 1 x with h|h
   --> h : 1 ≤ x
   · exact le1.trans (one_le_mul_of_one_le_of_one_le (by simp) (by nlinarith))
   --> h : x ≤ 1
   · calc _  ≤  ∫ t in 0..x,4/√π*(x^2*1) := intervalIntegral.integral_mono_on hx.le (fc.intervalIntegrable _ _) (by simp) fun t ⟨a,b⟩ => by
             --> t : ℝ;  x✝ : t ∈ Icc 0 x;  a : 0 ≤ t;  b : t ≤ x  ⊢ f t ≤ 4 / √π * (x ^ 2 * 1)
             dsimp only [f]; gcongr; /-> ⊢ rexp (-t ^ 2) ≤ 1 -/ simp [sq_nonneg]
      _ = x*(4/√π*x^2) := by rw [intervalIntegral.integral_const]; /-> ⊢ (x - 0) • (4 / √π * (x ^ 2 * 1)) = x * (4 / √π * x ^ 2) -/ simp
      _  ≤  1*(max c (max 1 (4/√π))*x^2) := by gcongr; /-> ⊢ 4 / √π ≤ max c (max 1 (4 / √π)) -/ simp
      _ = _ := one_mul _
 --> ⊢ 1 - (fun x => ∫ (t : ℝ) in 0..x, f t) x ≤ max c (max 1 (4 / √π)) / x
 · rw [le_div_iff₀ hx]; refine le_trans ?_ (le_max_left _ _)
   --> ⊢ (1 - (fun x => ∫ (t : ℝ) in 0..x, f t) x) * x ≤ c
   calc _ = ∫ t in Ioi x,f t*x := by rw [integral_mul_const]; congr 1; /-> ⊢ 1 - (fun x => ∫ (t : ℝ) in 0..x, f t) x = ∫ (a : ℝ) in Ioi x, f a -/ linarith
    _  ≤  ∫ t in Ioi x,4/√π*(t^3*exp (-t^2)) := setIntegral_mono_on (((I 2).mono_set sub).mul_const x) ((I 3).mono_set sub) measurableSet_Ioi fun t ht => (mul_le_mul_of_nonneg_left (le_of_lt ht) (f0 t)).trans_eq (by dsimp only [f]; /-> t : ℝ;  ht : t ∈ Ioi x  ⊢ 4 / √π * (t ^ 2 * rexp (-t ^ 2)) * t = 4 / √π * (t ^ 3 * rexp (-t ^ 2)) -/ ring)
    _  ≤  c := setIntegral_mono_set (I 3) ((ae_restrict_mem measurableSet_Ioi).mono fun t (h:0<t) => by dsimp; positivity) sub.eventuallyLE
open Filter Topology in
lemma prim {G P j:ℝ→ℝ} {c L:ℝ} (jm:Measurable j) (jb:∀ r,|j r| ≤ L) (jc:∀ r>0,ContinuousAt j r) (c0:0 ≤ c)
 (d:∀ r>0,HasDerivAt G (-P r) r) (t:Tendsto G atTop (𝓝 0)) (h:∀ r>0,0 ≤ j r ∧ j r ≤ 1.02*P r ∧ P r-2*c/r^3 ≤ j r) :
 ∃ g:ℝ→ℝ,Tempered g ∧ (∃ M,∀ r≥0,g r ≤ M) ∧ ∀ r>0,HasDerivAt g (-j r) r ∧ 0 ≤ g r ∧ g r ≤ 1.02*G r ∧ G r-c/r^2 ≤ g r := by
 have ii (a b) : IntervalIntegrable j volume a b := (intervalIntegrable_const (c:=L)).mono_fun' jm.aestronglyMeasurable (.of_forall jb)
 have K {G P:ℝ→ℝ} (d:∀ r>0,HasDerivAt G (-P r) r) (t:Tendsto G atTop (𝓝 0)) (p:∀ r>0,0 ≤ P r) (r) (hr:0<r) : IntegrableOn P (Ioi r) ∧ ∫ x in Ioi r,P x=G r := by
  have a : ∀ x∈Ici r,HasDerivAt (fun x => -G x) (P x) x := fun x h => (d x (hr.trans_le h)).neg.congr_deriv (neg_neg _)
  have i := integrableOn_Ioi_deriv_of_nonneg' a (fun x h => p x (hr.trans h)) t.neg
  --> i : IntegrableOn P (Ioi r) volume
  exact ⟨i,by simpa using integral_Ioi_of_hasDerivAt_of_tendsto' a i t.neg⟩
 have A := K d t fun r hr => by have := h r hr; /-> r : ℝ;  hr : r > 0;  this : 0 ≤ j r ∧ j r ≤ 1.02 * P r ∧ P r - 2 * c / r ^ 3 ≤ j r  ⊢ 0 ≤ P r -/ linarith [this.1,this.2.1]
 --> A : ∀ (r : ℝ), 0 < r → IntegrableOn P (Ioi r) volume ∧ ∫ (x : ℝ) in Ioi r, P x = G r
 have B := K (G:=fun r => c/r^2) (P:=fun r => 2*c/r^3) (fun r hr => ((hasDerivAt_const r c).div (hasDerivAt_pow 2 r) (by positivity)).congr_deriv (by simp; field_simp)) (tendsto_const_nhds.div_atTop (tendsto_pow_atTop (by norm_num))) (fun r hr => by positivity)
 --> B : ∀ (r : ℝ), 0 < r → IntegrableOn (fun r => 2 * c / r ^ 3) (Ioi r) volume ∧ ∫ (x : ℝ) in Ioi r, 2 * c / x ^ 3 = c / r ^ 2
 have J (r) (hr:0<r) : IntegrableOn j (Ioi r) := ((A r hr).1.const_mul 1.02).mono' jm.aestronglyMeasurable ((ae_restrict_mem measurableSet_Ioi).mono fun x hx => by
  --> r : ℝ;  hr : 0 < r;  x : ℝ;  hx : x ∈ Ioi r  ⊢ ‖j x‖ ≤ 1.02 * P x
  have := h x (hr.trans hx); rw [norm_of_nonneg this.1]; /-> this : 0 ≤ j x ∧ j x ≤ 1.02 * P x ∧ P x - 2 * c / x ^ 3 ≤ j x  ⊢ j x ≤ 1.02 * P x -/ exact this.2.1)
 refine ⟨fun r => (∫ x in Ioi 1,j x)-∫ x in 1..r,j x,?_,⟨(∫ x in Ioi 1,j x)-∫ x in 1..0,j x,fun r hr => ?_⟩,fun r hr => ⟨?_,?_⟩⟩
 --> ⊢ Tempered fun r => (∫ (x : ℝ) in Ioi 1, j x) - ∫ (x : ℝ) in 1..r, j x
 · refine .of_lipschitz (LipschitzWith.of_dist_le' (K:=L) fun x y => ?_)
   --> x y : ℝ
   --> ⊢ dist ((∫ (x : ℝ) in Ioi 1, j x) - ∫ (x : ℝ) in 1..x, j x) ((∫ (x : ℝ) in Ioi 1, j x) - ∫ (x : ℝ) in 1..y, j x) ≤ L * dist x y
   rw [dist_sub_left,dist_eq_norm,intervalIntegral.integral_interval_sub_left (ii _ _) (ii _ _)]
   --> ⊢ ‖∫ (x : ℝ) in y..x, j x‖ ≤ L * dist x y
   exact intervalIntegral.norm_integral_le_of_norm_le_const fun x _ => jb x
 --> r : ℝ;  hr : r ≥ 0
 --> ⊢ (fun r => (∫ (x : ℝ) in Ioi 1, j x) - ∫ (x : ℝ) in 1..r, j x) r ≤ (∫ (x : ℝ) in Ioi 1, j x) - ∫ (x : ℝ) in 1..0, j x
 · have := intervalIntegral.integral_interval_sub_left (ii 1 r) (ii 1 0)
   --> this : (∫ (x : ℝ) in 1..r, j x) - ∫ (x : ℝ) in 1..0, j x = ∫ (x : ℝ) in 0..r, j x
   have : 0 ≤ ∫ x in 0..r,j x := by rw [intervalIntegral.integral_of_le hr]; /-> ⊢ 0 ≤ ∫ (x : ℝ) in Ioc 0 r, j x ∂volume -/ exact setIntegral_nonneg measurableSet_Ioc fun x hx => (h x hx.1).1
   linarith
 --> r : ℝ;  hr : r > 0
 --> ⊢ HasDerivAt (fun r => (∫ (x : ℝ) in Ioi 1, j x) - ∫ (x : ℝ) in 1..r, j x) (-j r) r
 · exact (intervalIntegral.integral_hasDerivAt_right (ii _ _) jm.stronglyMeasurable.stronglyMeasurableAtFilter (jc r hr)).const_sub _
 --> r : ℝ;  hr : r > 0
 --> ⊢ 0 ≤ (fun r => (∫ (x : ℝ) in Ioi 1, j x) - ∫ (x : ℝ) in 1..r, j x) r ∧ (fun r => (∫ (x : ℝ) in Ioi 1, j x) - ∫ (x : ℝ) in 1..r, j x) r ≤ 1.02 * G r ∧ G r - c / r ^ 2 ≤ (fun r => (∫ (x : ℝ) in Ioi 1, j x) - ∫ (x : ℝ) in 1..r, j x) r
 · beta_reduce
   --> ⊢ 0 ≤ … ∧ … ≤ 1.02 * G r ∧ G r - c / r ^ 2 ≤ …
   rw [←intervalIntegral.integral_interval_add_Ioi (J 1 one_pos) (J r hr),add_sub_cancel_left,←(A r hr).2,←(B r hr).2,←integral_const_mul,←integral_sub (A r hr).1 (B r hr).1]
   --> ⊢ 0 ≤ ∫ (x : ℝ) in Ioi r, j x ∂volume ∧ ∫ (x : ℝ) in Ioi r, j x ∂volume ≤ ∫ (a : ℝ) in Ioi r, 1.02 * P a ∧ ∫ (a : ℝ) in Ioi r, P a - 2 * c / a ^ 3 ≤ ∫ (x : ℝ) in Ioi r, j x ∂volume
   exact ⟨setIntegral_nonneg measurableSet_Ioi fun x hx => (h x (hr.trans hx)).1,setIntegral_mono_on (J r hr) ((A r hr).1.const_mul _) measurableSet_Ioi fun x hx => (h x (hr.trans hx)).2.1,setIntegral_mono_on ((A r hr).1.sub (B r hr).1) (J r hr) measurableSet_Ioi fun x hx => (h x (hr.trans hx)).2.2⟩
/-- A regularised weight `g` with slope `-j`, whose Laplacian contains the Gaussian. -/
def Moll (q w:ℝ→ℝ) (k η:ℝ) := ∃ g j j':ℝ→ℝ,Tempered g ∧ Measurable j ∧ (∃ L,∀ r,|j r| ≤ L) ∧ (∃ M,∀ r≥0,g r ≤ M) ∧ Weight (fun y:Space => j' ‖y‖) ∧ ∀ r>0,HasDerivAt g (-j r) r ∧ HasDerivAt j (j' r) r ∧ 0 ≤ g r ∧ ga k r ≤ (j' r+2*j r/r)/4-j r/2+g r*q r+w r+η*(1+1/r^2)
lemma moll {u P p:Ex} {q w:ℝ→ℝ} {L Q:ℝ} (L0:0<L) (hq:∀ r>0,|q r| ≤ Q)
 (H:∀ r>0,ev P r=ev u r-r*ev (D u) r ∧ |ev u r| ≤ L ∧ 0 ≤ ev P r ∧ ev P r ≤ ev p r ∧ ev p r ≤ 1.02*ev P r ∧ ev p r ≤ L ∧ 1-L*r^4 ≤ ev p r ∧ ev (D p) r-2*ev p r ≤ L*r)
 (s1:Slow (ea p)) (s2:Slow (ea (D p)))
 (W:∀ r>0,∀ θ∈[(1:ℝ),1.02],0 ≤ (ev (D p) r-2*ev p r)/4/r^2+w r+q r*(θ*(ev u r/r))) : ∃ c≥0,∀ k≥1,Moll q w k (c/k) := by
 obtain ⟨m,c,c0,md,mb⟩ := mass
 --> m : ℝ → ℝ;  c : ℝ;  c0 : 0 ≤ c;  md : ∀ (x : ℝ), HasDerivAt m (4 / √π * (x ^ 2 * rexp (-x ^ 2))) x
 --> mb : ∀ x > 0, 0 ≤ m x ∧ m x ≤ 1 ∧ m x ≤ c * x ^ 2 ∧ 1 - m x ≤ c / x
 have mc : Continuous m := continuous_iff_continuousAt.2 fun x => (md x).continuousAt
 have Q0 : 0 ≤ Q := (abs_nonneg _).trans (hq 1 one_pos)
 refine ⟨L*c+Q*L*c+6*L/√π,by positivity,fun k k1 => ?_⟩
 --> k : ℝ;  k1 : k ≥ 1  ⊢ Moll q w k ((L * c + Q * L * c + 6 * L / √π) / k)
 have k0 : 0<k := by linarith
 let n (r:ℝ) := if 0<r then m (k*r) else 0
 have ne {r} (h:0<r) : n r=m (k*r) := if_pos h
 have nb (r) (h:0<r) := ne h ▸ mb (k*r) (by positivity)
 --> nb : ∀ (r : ℝ), 0 < r → 0 ≤ n r ∧ n r ≤ 1 ∧ n r ≤ c * (k * r) ^ 2 ∧ 1 - n r ≤ c / (k * r)
 have nm : Measurable n := Measurable.ite measurableSet_Ioi (by fun_prop) (by fun_prop)
 have nz {r} (h:¬0<r) : n r=0 := if_neg h
 clear_value n
 have sn : Slow n := .of_bounded nm 1 fun r => by
  --> r : ℝ  ⊢ |n r| ≤ 1
  by_cases h:0<r
  --> h : 0 < r
  · rw [abs_of_nonneg (nb r h).1]; /-> ⊢ n r ≤ 1 -/ exact (nb r h).2.1
  --> h : ¬0 < r
  · simp [nz h]
 let j (r:ℝ) := ea p r*n r/r^2
 let j' (r:ℝ) := ea (D p) r*n r*(1/r^2)+4*ea p r*ga k r-2*j r/r
 have jd (r) (h:0<r) : HasDerivAt j (j' r) r := by
  have a := ((md (k*r)).comp r ((hasDerivAt_id' r).const_mul k)).congr_of_eventuallyEq (f₁:=n) ((eventually_gt_nhds h).mono fun y h => ne h)
  --> a : HasDerivAt n (4 / √π * ((k * r) ^ 2 * rexp (-(k * r) ^ 2)) * (k * 1)) r
  refine (((ea_d p h).fun_mul a).div (hasDerivAt_pow 2 r) (by positivity)).congr_deriv ?_
  --> ⊢ ((ea (D p) r * n r + ea p r * (4 / √π * ((k * r) ^ 2 * rexp (-(k * r) ^ 2)) * (k * 1))) * r ^ 2 - ea p r * n r * (↑2 * r ^ (2 - 1))) / (r ^ 2) ^ 2 = j' r
  simp [j',j,ga,mul_pow]; /-> ⊢ ((ea (D p) r * n r + ea p r * (4 / √π * (k ^ 2 * r ^ 2 * rexp (-(k ^ 2 * r ^ 2))) * k)) * r ^ 2 - ea p r * n r * (2 * r)) / (r ^ 2) ^ 2 = ea (D p) r * n r * (r ^ 2)⁻¹ + 4 * ea p r * (k ^ 3 / √π * rexp (-(k ^ 2 * r ^ 2))) - 2 * (ea p r * n r / r ^ 2) / r -/ field_simp
 have jm : Measurable j := by have := s1.measurable; /-> this : Measurable (ea p) -/ fun_prop
 have jb (r) : |j r| ≤ L*c*k^2 := by
  by_cases h:0<r
  --> h : 0 < r
  · obtain ⟨a,_,b,_⟩ := nb r h
    --> a : 0 ≤ n r;  left✝ : n r ≤ 1;  b : n r ≤ c * (k * r) ^ 2;  right✝ : 1 - n r ≤ c / (k * r)
    obtain ⟨_,_,d,e,_,f,_⟩ := H r h
    --> left✝² : ev P r = ev u r - r * ev (D u) r;  left✝¹ : |ev u r| ≤ L;  d : 0 ≤ ev P r
    --> e : ev P r ≤ ev p r;  left✝ : ev p r ≤ 1.02 * ev P r;  f : ev p r ≤ L
    --> right✝ : 1 - L * r ^ 4 ≤ ev p r ∧ ev (D p) r - 2 * ev p r ≤ L * r
    have := d.trans e
    --> this : 0 ≤ ev p r
    simp only [j,ea_e _ h.le]; rw [abs_of_nonneg (by positivity)]; grw [f,b]; apply le_of_eq; /-> ⊢ L * (c * (k * r) ^ 2) / r ^ 2 = L * c * k ^ 2 -/ field_simp
  --> h : ¬0 < r
  · simp [j,nz h]; /-> ⊢ 0 ≤ L * c * k ^ 2 -/ positivity
 obtain ⟨g,gt,gM,hg⟩ := prim (G:=fun r => ev u r/r) (P:=fun r => ev P r/r^2) (c:=L*c/k/2) jm jb (fun r h => (jd r h).continuousAt) (by positivity)
  (fun r h => ((D_e u h.le).div (hasDerivAt_id' r) h.ne').congr_deriv (by rw [(H r h).1]; /-> r : ℝ;  h : r > 0  ⊢ (ev (D u) r * r - ev u r * 1) / r ^ 2 = -((ev u r - r * ev (D u) r) / r ^ 2) -/ ring))
  (squeeze_zero_norm' (a:=fun r => L/r) ((Filter.eventually_gt_atTop 0).mono fun r h => by rw [norm_div,norm_of_nonneg h.le]; gcongr; exact (H r h).2.1) (tendsto_const_nhds.div_atTop Filter.tendsto_id))
  (fun r h => by
    --> r : ℝ;  h : r > 0
    --> ⊢ 0 ≤ j r ∧ j r ≤ 1.02 * (ev P r / r ^ 2) ∧ ev P r / r ^ 2 - 2 * (L * c / k / 2) / r ^ 3 ≤ j r
    obtain ⟨a,b,_,b'⟩ := nb r h
    --> a : 0 ≤ n r;  b : n r ≤ 1;  left✝ : n r ≤ c * (k * r) ^ 2;  b' : 1 - n r ≤ c / (k * r)
    obtain ⟨_,_,d,e,e',f,_⟩ := H r h
    --> left✝¹ : ev P r = ev u r - r * ev (D u) r;  left✝ : |ev u r| ≤ L;  d : 0 ≤ ev P r
    --> e : ev P r ≤ ev p r;  e' : ev p r ≤ 1.02 * ev P r;  f : ev p r ≤ L
    --> right✝ : 1 - L * r ^ 4 ≤ ev p r ∧ ev (D p) r - 2 * ev p r ≤ L * r
    have p0 := d.trans e
    --> p0 : 0 ≤ ev p r
    simp only [j,ea_e _ h.le]
    --> ⊢ 0 ≤ ev p r * n r / r ^ 2 ∧ ev p r * n r / r ^ 2 ≤ 1.02 * (ev P r / r ^ 2) ∧ … ≤ ev p r * n r / r ^ 2
    refine ⟨by positivity,by grw [b,e']; apply le_of_eq; ring,?_⟩
    --> ⊢ ev P r / r ^ 2 - 2 * (L * c / k / 2) / r ^ 3 ≤ ev p r * n r / r ^ 2
    have := mul_le_mul f b' (by linarith) L0.le
    --> this : ev p r * (1 - n r) ≤ L * (c / (k * r))
    linear_combination (1/r^2)*this+(1/r^2)*e)
 --> g : ℝ → ℝ;  gt : Tempered g;  gM : ∃ M, ∀ r ≥ 0, g r ≤ M
 --> hg : ∀ r > 0, HasDerivAt g (-j r) r ∧ 0 ≤ g r ∧ g r ≤ 1.02 * (ev u r / r) ∧ ev u r / r - L * c / k / 2 / r ^ 2 ≤ g r
 have sj := Slow.of_bounded jm _ jb
 --> sj : Slow j
 refine ⟨g,j,j',gt,jm,⟨_,jb⟩,gM,by simp only [j']; clear_value j; fun_prop,fun r h => ?_⟩
 --> r : ℝ;  h : r > 0
 --> ⊢ HasDerivAt g (-j r) r ∧ HasDerivAt j (j' r) r ∧ 0 ≤ g r ∧ ga k r ≤ (j' r + 2 * j r / r) / 4 - j r / 2 + g r * q r + w r + (L * c + Q * L * c + 6 * L / √π) / k * (1 + 1 / r ^ 2)
 obtain ⟨gd,g0,g1,g2⟩ := hg r h
 --> gd : HasDerivAt g (-j r) r;  g0 : 0 ≤ g r;  g1 : g r ≤ 1.02 * (ev u r / r)
 --> g2 : ev u r / r - L * c / k / 2 / r ^ 2 ≤ g r
 refine ⟨gd,jd r h,g0,?_⟩
 --> ⊢ ga k r ≤ (j' r + 2 * j r / r) / 4 - j r / 2 + g r * q r + w r + (L * c + Q * L * c + 6 * L / √π) / k * (1 + 1 / r ^ 2)
 obtain ⟨a,b,_,b'⟩ := nb r h
 --> a : 0 ≤ n r;  b : n r ≤ 1;  left✝ : n r ≤ c * (k * r) ^ 2;  b' : 1 - n r ≤ c / (k * r)
 obtain ⟨_,_,_,_,_,_,e,f⟩ := H r h
 --> left✝⁵ : ev P r = ev u r - r * ev (D u) r;  left✝⁴ : |ev u r| ≤ L;  left✝³ : 0 ≤ ev P r
 --> left✝² : ev P r ≤ ev p r;  left✝¹ : ev p r ≤ 1.02 * ev P r;  left✝ : ev p r ≤ L
 --> e : 1 - L * r ^ 4 ≤ ev p r;  f : ev (D p) r - 2 * ev p r ≤ L * r
 have i := mul_le_mul f b' (by linarith) (by positivity)
 --> i : (ev (D p) r - 2 * ev p r) * (1 - n r) ≤ L * r * (c / (k * r))
 rw [show L*r*(c/(k*r))=L*c/k by field_simp] at i
 --> i : (ev (D p) r - 2 * ev p r) * (1 - n r) ≤ L * c / k
 have i2 : 0 ≤ (ev (D p) r-2*ev p r)/4/r^2+w r+q r*g r+Q*(L*c/k/2/r^2) := by
  have x := W r h 1 (by simp); have y := W r h 1.02 (by simp)
  --> x : 0 ≤ (ev (D p) r - 2 * ev p r) / 4 / r ^ 2 + w r + q r * (1 * (ev u r / r))
  --> y : 0 ≤ (ev (D p) r - 2 * ev p r) / 4 / r ^ 2 + w r + q r * (1.02 * (ev u r / r))
  have z : 0 ≤ L*c/k/2/r^2 := by positivity
  have qq := (abs_le.1 (hq r h)).2
  --> qq : q r ≤ Q
  rcases le_total 0 (q r) with s|s
  --> s : 0 ≤ q r
  · nlinarith only [x,z,qq,s,g2]
  --> s : q r ≤ 0
  · nlinarith only [y,z,Q0,s,g1]
 have ga0 : 0 ≤ ga k r := by unfold ga; /-> ⊢ 0 ≤ k ^ 3 / √π * rexp (-k ^ 2 * r ^ 2) -/ positivity
 have i3 : r^4*ga k r ≤ 6/√π/k/r^2 := by
  have t := pow_div_factorial_le_exp (k^2*r^2) (by positivity) 3
  --> t : (k ^ 2 * r ^ 2) ^ 3 / ↑(Nat.factorial 3) ≤ rexp (k ^ 2 * r ^ 2)
  norm_num [Nat.factorial] at t
  --> t : (k ^ 2 * r ^ 2) ^ 3 / 6 ≤ rexp (k ^ 2 * r ^ 2)
  rw [ga,neg_mul,exp_neg]; grw [←t]; field_simp; /-> ⊢ 1 ≤ k ^ 2 -/ nlinarith only [k1]
 have i4 : 0 ≤ (L*c+Q*L*c+6*L/√π)/k+(3/4*L*c+Q*L*c/2)/k/r^2 := by positivity
 simp only [j',j,ea_e _ h.le]
 --> ⊢ ga k r ≤ (ev (D p) r * n r * (1 / r ^ 2) + 4 * ev p r * ga k r - 2 * (ev p r * n r / r ^ 2) / r + 2 * (ev p r * n r / r ^ 2) / r) / 4 - ev p r * n r / r ^ 2 / 2 + g r * q r + w r + …
 linear_combination (1/4/r^2)*i+i2+L*i3+i4+ga k r*e
end
end Z
end

-- Module N
section
namespace Z
open QM
noncomputable section
variable {ψ:Cf→ℝ}
lemma mu0 : 0 < mu := by norm_num [mu]
lemma potV : particles.potential=V := by
 funext x
 --> x : Fin 5 → Space  ⊢ particles.potential x = V x
 have this (i:Fin 5) : Finset.Iio i=Finset.univ.filter (· < i) := by ext; /-> ⊢ a✝ ∈ Finset.Iio i ↔ a✝ ∈ {x | x < i} -/ simp
 simp [particles,moving,nuclearRepulsion,this,Finset.sum_filter,Fin.sum_univ_five,V]
 --> ⊢ ‖x 1 - x 0‖⁻¹ + (-1 / ‖x 2 - x 0‖ + -1 / ‖x 2 - x 1‖) + (-1 / ‖x 3 - x 0‖ + -1 / ‖x 3 - x 1‖ + ‖x 3 - x 2‖⁻¹) + (-1 / ‖x 4 - x 0‖ + -1 / ‖x 4 - x 1‖ + ‖x 4 - x 2‖⁻¹ + ‖x 4 - x 3‖⁻¹) = ‖x 1 - x 0‖⁻¹ - ‖x 0 - x 2‖⁻¹ - ‖x 0 - x 3‖⁻¹ - ‖x 0 - x 4‖⁻¹ - ‖x 1 - x 2‖⁻¹ - ‖x 1 - x 3‖⁻¹ - ‖x 1 - x 4‖⁻¹ + ‖x 2 - x 3‖⁻¹ + ‖x 2 - x 4‖⁻¹ + ‖x 3 - x 4‖⁻¹
 simp only [norm_sub_rev]; /-> ⊢ ‖x 0 - x 1‖⁻¹ + (-1 / ‖x 0 - x 2‖ + -1 / ‖x 1 - x 2‖) + (-1 / ‖x 0 - x 3‖ + -1 / ‖x 1 - x 3‖ + ‖x 2 - x 3‖⁻¹) + (-1 / ‖x 0 - x 4‖ + -1 / ‖x 1 - x 4‖ + ‖x 2 - x 4‖⁻¹ + ‖x 3 - x 4‖⁻¹) = ‖x 0 - x 1‖⁻¹ - ‖x 0 - x 2‖⁻¹ - ‖x 0 - x 3‖⁻¹ - ‖x 0 - x 4‖⁻¹ - ‖x 1 - x 2‖⁻¹ - ‖x 1 - x 3‖⁻¹ - ‖x 1 - x 4‖⁻¹ + ‖x 2 - x 3‖⁻¹ + ‖x 2 - x 4‖⁻¹ + ‖x 3 - x 4‖⁻¹ -/ ring
lemma alw (ψ) : particles.Allowed ψ := fun i j n h => absurd h (by revert i j; decide)
lemma reg : Regular particles := Mild.regular (by rw [potV]; unfold V; fun_prop) (fun i => by fin_cases i <;> norm_num [particles,moving]) (sector_labels _ _)
lemma kin_e (ψ x) : kin ψ x=mu*kinetic particles.mass ψ x := by
 simp [kin,kq,kinetic,particles,moving,Fin.sum_univ_five,Fin.sum_univ_three,pd,unitOf,unit]; ring
lemma en (t:Trial ψ) : particles.energy ψ=K ψ/mu+mean V ψ := by
 have := kin_r t
 --> this : Rapid (kin ψ)
 have e (x) : kinetic particles.mass ψ x=kin ψ x/mu := by rw [kin_e]; /-> ⊢ kinetic particles.mass ψ x = mu * kinetic particles.mass ψ x / mu -/ field_simp [mu0.ne']
 simp only [Particles.energy,potV,e]; rw [integral_add (by fun_prop) (by fun_prop),integral_div]; /-> ⊢ (∫ (a : Fin 5 → Space), kin ψ a) / mu + ∫ (a : Fin 5 → Space), V a * ψ a ^ 2 = K ψ / mu + mean V ψ -/ rfl
lemma scale (t:Test ψ) {s:ℝ} (h:0<s) : ∃ φ,Test φ ∧ (∫ x,φ x^2)=(∫ x,ψ x^2) ∧ K φ=s^2*K ψ ∧ mean V φ=s*mean V ψ ∧ ∀ f:Cf→ℝ,mean (fun x => f fun i => s•x i) φ=mean f ψ := by
 have S (f:Cf→ℝ) := similarity (.refl ℝ Space) 0 h f
 --> S : ∀ (f : Cf → ℝ), (∫ (x : Config 5), f fun i => s • (LinearIsometryEquiv.refl ℝ Space) (x i) + 0) = (∫ (x : Config 5), f x) / s ^ (5 * 3) ∧ (Test f → Test fun x => f fun i => s • (LinearIsometryEquiv.refl ℝ Space) (x i) + 0) ∧ ∀ (j : Fin 5) (x : Config 5), gradSqOf j (fun x => f fun i => s • (LinearIsometryEquiv.refl ℝ Space) (x i) + 0) x = s ^ 2 * gradSqOf j f fun i => s • (LinearIsometryEquiv.refl ℝ Space) (x i) + 0
 simp only [LinearIsometryEquiv.coe_refl,id,add_zero] at S
 --> S : ∀ (f : Cf → ℝ), (∫ (x : Config 5), f fun i => s • x i) = … ∧ (Test f → Test fun x => f fun i => s • x i) ∧ ∀ (j : Fin 5) (x : Config 5), gradSqOf j (fun x => f fun i => s • x i) x = s ^ 2 * gradSqOf j f fun i => s • x i
 obtain ⟨c,hc⟩ : ∃ c,c^2=s^(5*3) := ⟨√_,Real.sq_sqrt (by positivity)⟩
 have I (f:Cf→ℝ) : ∫ x:Cf,c^2*f (fun i => s•x i)=∫ x,f x := by rw [integral_const_mul,(S f).1,hc]; /-> ⊢ s ^ (5 * 3) * ((∫ (x : Config 5), f x) / s ^ (5 * 3)) = ∫ (x : Cf), f x -/ field_simp
 have M (f:Cf→ℝ) : mean (fun x => f fun i => s•x i) (fun x => c*ψ fun i => s•x i)=mean f ψ := by
  refine Eq.trans ?_ (I _); unfold mean; congr 1; funext x; /-> x : Fin 5 → Space  ⊢ (fun x => f fun i => s • x i) x * (fun x => c * ψ fun i => s • x i) x ^ 2 = c ^ 2 * ((f fun i => s • x i) * (ψ fun i => s • x i) ^ 2) -/ ring
 refine ⟨_,((S ψ).2.1 t).const_mul c,by simpa [mean] using M fun _ => 1,?_,?_,M⟩
 --> ⊢ (K fun x => c * ψ fun i => s • x i) = s ^ 2 * K ψ
 · unfold K; rw [←I (kin ψ),←integral_const_mul]; congr 1; funext x
   --> x : Cf  ⊢ kin (fun x => c * ψ fun i => s • x i) x = s ^ 2 * (c ^ 2 * kin ψ fun i => s • x i)
   have e (j) : gradSqOf j (fun x => c*ψ fun i => s•x i) x=c^2*(s^2*gradSqOf j ψ fun i => s•x i) := by
    rw [←(S ψ).2.2]; /-> ⊢ gradSqOf j (fun x => c * ψ fun i => s • x i) x = c ^ 2 * gradSqOf j (fun x => ψ fun i => s • x i) x -/ simp only [gradSqOf,pd_const_mul,mul_pow,Finset.mul_sum]
   simp only [kin_e,kinetic_eq,e,Fin.sum_univ_five]; ring
 --> ⊢ (mean V fun x => c * ψ fun i => s • x i) = s * mean V ψ
 · rw [←M V]; unfold mean; rw [←integral_const_mul]; congr 1; funext x
   --> x : Fin 5 → Space
   --> ⊢ V x * (fun x => c * ψ fun i => s • x i) x ^ 2 = s * ((fun x => V fun i => s • x i) x * (fun x => c * ψ fun i => s • x i) x ^ 2)
   simp only [V,←smul_sub,norm_smul,Real.norm_of_nonneg h.le,one_div,mul_inv]
   linear_combination (norm:=skip) -(V x*(c*ψ fun i => s•x i)^2)*mul_inv_cancel₀ h.ne'
   unfold V; ring
def T := -particles.groundEnergy/mu
lemma low0 (t:Test ψ) : 0 ≤ K ψ+mean V ψ+T*∫ x,ψ x^2 := by
 obtain ⟨φ,a,b,c,d,_⟩ := scale t mu0
 --> φ : Cf → ℝ;  a : Test φ;  b : ∫ (x : Cf), φ x ^ 2 = ∫ (x : Cf), ψ x ^ 2;  c : K φ = mu ^ 2 * K ψ
 --> d : mean V φ = mu * mean V ψ
 --> right✝ : ∀ (f : Cf → ℝ), mean (fun x => f fun i => mu • x i) φ = mean f ψ
 have h := reg.le_groundEnergy_iff.1 le_rfl φ a (alw _)
 --> h : particles.groundEnergy * ∫ (x : Fin 5 → Space), φ x ^ 2 ≤ particles.energy φ
 rw [en a.trial,b,c,d] at h; unfold T; norm_num [mu] at h ⊢; /-> h : particles.groundEnergy * ∫ (x : Cf), ψ x ^ 2 ≤ 37538648570478845899149534867681 / 25060360389849760000000000 * K ψ / (6126879186868209 / 5006032400000) + 6126879186868209 / 5006032400000 * mean V ψ  ⊢ 0 ≤ K ψ + mean V ψ + -particles.groundEnergy / (6126879186868209 / 5006032400000) * ∫ (x : Cf), ψ x ^ 2 -/ linear_combination (1/1836.15267+1/3670.48297)*h
lemma low (t:Trial ψ) : Pos fun x => kin ψ x+V x*ψ x^2+T*ψ x^2 := by
 let S : Particles 5 := ⟨fun i => particles.mass i/mu,V,fun _ => True⟩
 have e (ψ) (t:Trial ψ) : S.energy ψ=K ψ+mean V ψ := by
  have := kin_r t
  --> this : Rapid (kin ψ)
  unfold K mean Particles.energy; rw [←integral_add (by fun_prop) (by fun_prop)]; congr 1; funext x
  --> x : Fin 5 → Space  ⊢ kinetic S.mass ψ x + S.potential x * ψ x ^ 2 = kin ψ x + V x * ψ x ^ 2
  simp only [kin_e,kinetic_eq,S,Fin.sum_univ_five,div_eq_mul_inv,mul_inv,inv_inv]; ring
 have a : AtLeast S (-T) := fun ψ t _ => by rw [e _ t.trial]; /-> t✝ : Trial ψ✝;  ψ : (Fin 5 → Space) → ℝ;  t : Test ψ;  x✝ : S.Allowed ψ  ⊢ -T * ∫ (x : Fin 5 → Space), ψ x ^ 2 ≤ K ψ + mean V ψ -/ linarith [low0 t]
 have b := a.admits V_w ⟨_,t.approximates,fun _ => trivial⟩
 --> b : -T * ∫ (x : Config 5), ψ x ^ 2 ≤ S.energy ψ
 have := kin_r t
 --> this : Rapid (kin ψ)
 refine ⟨by fun_prop,?_⟩
 --> ⊢ 0 ≤ ∫ (x : Cf), kin ψ x + V x * ψ x ^ 2 + T * ψ x ^ 2
 rw [e _ t,K,mean] at b
 --> b : -T * ∫ (x : Config 5), ψ x ^ 2 ≤ (∫ (x : Cf), kin ψ x) + ∫ (x : Fin 5 → Space), V x * ψ x ^ 2
 simp (disch:=fun_prop) only [integral_add,integral_const_mul]; /-> ⊢ 0 ≤ ((∫ (a : Cf), kin ψ a) + ∫ (a : Cf), V a * ψ a ^ 2) + T * ∫ (a : Cf), ψ a ^ 2 -/ linarith
structure Near (η:ℝ) (ψ:Cf→ℝ) : Prop where
 t : Test ψ
 n : ∫ x,ψ x^2=1
 e : K ψ+mean V ψ+T ≤ η
lemma Near.mono {a b} (h:Near a ψ) (l:a ≤ b) : Near b ψ := ⟨h.t,h.n,h.e.trans l⟩
lemma K0 : 0 ≤ K ψ := integral_nonneg fun x => by unfold kin kq mu; /-> ⊢ 0 x ≤ ∑ k, 1836.15267 * 3670.48297 / (1836.15267 + 3670.48297) / 2 * ((fun i => pd (unitOf i k) ψ x) 0 ^ 2 / 966.1 + (fun i => pd (unitOf i k) ψ x) 1 ^ 2 / 1836.15267 + ((fun i => pd (unitOf i k) ψ x) 2 ^ 2 + (fun i => pd (unitOf i k) ψ x) 3 ^ 2 + (fun i => pd (unitOf i k) ψ x) 4 ^ 2) / 3670.48297) -/ positivity
lemma vir (h:Near 1e-12 ψ) : K ψ ≤ 1.00001*T+1e-5 ∧ 0.99999*T-1e-5 ≤ K ψ := by
 have L (s:ℝ) (p:0<s) : 0 ≤ s^2*K ψ+s*mean V ψ+T := by
  obtain ⟨φ,a,b,c,d,_⟩ := scale h.t p
  --> φ : Cf → ℝ;  a : Test φ;  b : ∫ (x : Cf), φ x ^ 2 = ∫ (x : Cf), ψ x ^ 2;  c : K φ = s ^ 2 * K ψ
  --> d : mean V φ = s * mean V ψ;  right✝ : ∀ (f : Cf → ℝ), mean (fun x => f fun i => s • x i) φ = mean f ψ
  simpa [b,c,d,h.n] using low0 a
 have := L 1.000001 (by norm_num); have := L 0.999999 (by norm_num); have := h.e; have := @K0 ψ
 --> this✝² : 0 ≤ 1.000001 ^ 2 * K ψ + 1.000001 * mean V ψ + T
 --> this✝¹ : 0 ≤ 0.999999 ^ 2 * K ψ + 0.999999 * mean V ψ + T;  this✝ : K ψ + mean V ψ + T ≤ 1e-12
 --> this : 0 ≤ K ψ
 constructor <;> linarith
lemma swp (t:Test ψ) {j:Fin 5} (hj:j=2 ∨ j=3 ∨ j=4) : ∃ φ,Test φ ∧ (∫ x,φ x^2)=(∫ x,ψ x^2) ∧ K φ=K ψ ∧ mean V φ=mean V ψ ∧ ∀ f:ℝ→ℝ,mean (fun x => f ‖x 1-x 4‖) φ=mean (fun x => f ‖x 1-x j‖) ψ := by
 refine ⟨fun x => ψ (x∘Equiv.swap j 4),⟨t.smooth.comp (contDiff_pi.2 fun i => contDiff_apply ℝ Space _),?_⟩,integral_relabel _ (ψ ·^2),?_,?_,fun f => ?_⟩
 --> ⊢ HasCompactSupport fun x => ψ (x ∘ ⇑(Equiv.swap j 4))
 · exact t.compact.comp_homeomorph ⟨⟨fun x:Cf => x∘Equiv.swap j 4,fun x => x∘Equiv.swap j 4,fun x => by funext i; simp,fun x => by funext i; simp⟩,continuous_pi fun i => continuous_apply _,continuous_pi fun i => continuous_apply _⟩
 --> ⊢ (K fun x => ψ (x ∘ ⇑(Equiv.swap j 4))) = K ψ
 all_goals refine Eq.trans (congrArg (integral volume) (funext fun x => ?_)) (integral_relabel (Equiv.swap j 4) _)
 --> x : Cf  ⊢ kin (fun x => ψ (x ∘ ⇑(Equiv.swap j 4))) x = kin ψ (x ∘ ⇑(Equiv.swap j 4))
 · have e (i k) := pd_relabel (ψ:=ψ) (Equiv.swap j 4) (Equiv.swap j 4 i) k x
   --> e : ∀ (i : Fin 5) (k : Fin 3), pd (unitOf ((Equiv.swap j 4) ((Equiv.swap j 4) i)) k) (fun x => ψ (x ∘ ⇑(Equiv.swap j 4))) x = pd (unitOf ((Equiv.swap j 4) i) k) ψ (x ∘ ⇑(Equiv.swap j 4))
   simp only [Equiv.swap_apply_self] at e
   --> e : ∀ (i : Fin 5) (k : Fin 3), pd (unitOf i k) … x = …
   simp only [kin,kq,e,Fin.sum_univ_three]
   rcases hj with rfl|rfl|rfl <;> simp [Equiv.swap_apply_def] <;> ring
 --> x : Fin 5 → Space
 --> ⊢ V x * (fun x => ψ (x ∘ ⇑(Equiv.swap j 4))) x ^ 2 = V (x ∘ ⇑(Equiv.swap j 4)) * ψ (x ∘ ⇑(Equiv.swap j 4)) ^ 2
 · beta_reduce; congr 1
   --> ⊢ V x = V (x ∘ ⇑(Equiv.swap j 4))
   rcases hj with rfl|rfl|rfl <;> simp [V,Equiv.swap_apply_def] <;> simp only [norm_sub_rev] <;> ring
 --> f : ℝ → ℝ;  x : Fin 5 → Space
 --> ⊢ (fun x => f ‖x 1 - x 4‖) x * (fun x => ψ (x ∘ ⇑(Equiv.swap j 4))) x ^ 2 = (fun x => f ‖x 1 - x j‖) (x ∘ ⇑(Equiv.swap j 4)) * ψ (x ∘ ⇑(Equiv.swap j 4)) ^ 2
 · rcases hj with rfl|rfl|rfl <;> rfl
lemma dv {B B':ℝ→ℝ} (s:Slow B) (w:Weight fun y:Space => B' ‖y‖) (d:∀ r>0,HasDerivAt B (B' r) r) (t:Test ψ) :
 Pos fun x => -(B' ‖x 1-x 4‖+2*B ‖x 1-x 4‖/‖x 1-x 4‖)*ψ x^2-2*B ‖x 1-x 4‖*ψ x*∑ k,nv 0 k (x 1-x 4)*dt cr fun i => pd (unitOf i k) ψ x := by
 have h : cr 1-cr 4=1 := by simp [cr,mu]; /-> ⊢ 1836.15267 * 3670.48297 / (1836.15267 + 3670.48297) / 1836.15267 - -(1836.15267 * 3670.48297 / (1836.15267 + 3670.48297)) / 3670.48297 = 1 -/ norm_num
 have w' : Weight fun x:Cf => B' ‖x 1-x 4‖ := w.comp (sl cr 1 4 h).onto
 have L {f:Cf→ℝ} (i:Integrable f volume) (p:∀ x,0 ≤ ∫ y,f ((sl cr 1 4 h).put x y)) : Pos f := ⟨i,((sl cr 1 4 h).fubini i).2 ▸ integral_nonneg p⟩
 refine L (by unfold dt; exact Integrable.sub (Weight.mul_rapid (w'.add (by fun_prop)).neg (by fun_prop)).integrable (by fun_prop)) fun x => ?_
 --> x : Cf  ⊢ (long)
 simp only [sl_g,←sl_pd cr 1 4 h t]
 --> ⊢ 0 ≤ ∫ (y : Space), -(B' ‖y‖ + 2 * B ‖y‖ / ‖y‖) * ψ ((sl cr 1 4 h).put x y) ^ 2 - 2 * B ‖y‖ * ψ ((sl cr 1 4 h).put x y) * ∑ x_1, nv 0 x_1 y * pd (unit x_1) (fun y => ψ ((sl cr 1 4 h).put x y)) y
 have tu := (sl cr 1 4 h).test t x
 --> tu : Test fun y => ψ ((sl cr 1 4 h).put x y)
 obtain ⟨u,hu⟩ : ∃ u:Space→ℝ,∀ y,ψ ((sl cr 1 4 h).put x y)=u y := ⟨_,fun _ => rfl⟩
 simp only [hu] at tu ⊢
 --> tu : Test fun y => u y
 --> ⊢ 0 ≤ ∫ (y : Space), -(B' ‖y‖ + 2 * B ‖y‖ / ‖y‖) * u y ^ 2 - 2 * B ‖y‖ * u y * ∑ x, nv 0 x y * pd (unit x) (fun y => u y) y
 have W := WeakDeriv.radial 0 Set.countable_empty (fun r h => (d r h).continuousAt.continuousWithinAt) (fun r h _ => d r h) (by fun_prop) (by simpa using w)
 --> W : ∀ (k : Fin 3), WeakDeriv (unit k) (fun x => B ‖x - 0‖ / ‖x - 0‖ * (x - 0).ofLp k) fun x => B ‖x - 0‖ / ‖x - 0‖ + (B' ‖x - 0‖ - B ‖x - 0‖ / ‖x - 0‖) * ((x - 0).ofLp k / ‖x - 0‖) ^ 2
 have M {f f':Fin 3→Space→ℝ} (W:∀ k,WeakDeriv (unit k) (f k) (f' k)) : 0=∫ y,∑ k,-(f k y*pd (unit k) (fun y => u y*u y) y+f' k y*(u y*u y)) := by
  have a (k) := (W k).weight; have b (k) := (W k).weight'
  --> a : ∀ (k : Fin 3), Weight (f k);  b : ∀ (k : Fin 3), Weight (f' k)
  have uu : Test fun y => u y*u y := by fun_prop
  rw [integral_finsetSum _ (fun k _ => by fun_prop)]
  --> ⊢ 0 = ∑ i, ∫ (a : Space), -(f i a * pd (unit i) (fun y => u y * u y) a + f' i a * (u a * u a))
  refine (Finset.sum_eq_zero fun k _ => ?_).symm
  --> k : Fin 3;  x✝ : k ∈ Finset.univ
  --> ⊢ ∫ (a : Space), -(f k a * pd (unit k) (fun y => u y * u y) a + f' k a * (u a * u a)) = 0
  rw [integral_neg,integral_add (by fun_prop) (by fun_prop),(W k).by_parts _ uu]; /-> ⊢ -((-∫ (x : Space), f' k x * (u x * u x)) + ∫ (a : Space), f' k a * (u a * u a)) = 0 -/ simp
 refine ((M W).trans (integral_congr_ae ?_)).le
 --> ⊢ (fun y => ∑ k, -(B ‖y - 0‖ / ‖y - 0‖ * (y - 0).ofLp k * pd (unit k) (fun y => u y * u y) y + (B ‖y - 0‖ / ‖y - 0‖ + (B' ‖y - 0‖ - B ‖y - 0‖ / ‖y - 0‖) * ((y - 0).ofLp k / ‖y - 0‖) ^ 2) * (u y * u y))) =ᵐ[volume] fun y => …
 filter_upwards [volume.ae_ne (0:Space)] with y hy
 --> y : Space;  hy : y ≠ 0
 --> ⊢ ∑ k, -(B ‖y - 0‖ / ‖y - 0‖ * (y - 0).ofLp k * pd (unit k) (fun y => u y * u y) y + (B ‖y - 0‖ / ‖y - 0‖ + (B' ‖y - 0‖ - B ‖y - 0‖ / ‖y - 0‖) * ((y - 0).ofLp k / ‖y - 0‖) ^ 2) * (u y * u y)) = -(B' ‖y‖ + 2 * B ‖y‖ / ‖y‖) * u y ^ 2 - 2 * B ‖y‖ * u y * ∑ x, nv 0 x y * pd (unit x) (fun y => u y) y
 have p := norm_pos_iff.2 hy
 --> p : 0 < ‖y‖
 have du : DifferentiableAt ℝ u y := tu.smooth.differentiable (by simp) y
 have e : (y 0/‖y‖)^2+(y 1/‖y‖)^2+(y 2/‖y‖)^2=1 := by field_simp; /-> ⊢ y.ofLp 0 ^ 2 + y.ofLp 1 ^ 2 + y.ofLp 2 ^ 2 = ‖y‖ ^ 2 -/ rw [ns]
 simp only [pd_mul du du,nv,sub_zero,Fin.sum_univ_three]
 linear_combination -(B' ‖y‖-B ‖y‖/‖y‖)*u y^2*e
lemma pdr {x:Cf} (h:0<‖x 1-x 4‖) : DifferentiableAt ℝ (fun x:Cf => ‖x 1-x 4‖) x ∧ ∀ i k,pd (unitOf i k) (fun x:Cf => ‖x 1-x 4‖) x=(![0,1,0,0,-1] i:ℝ)*nv 0 k (x 1-x 4) := by
 have n := norm_pos_iff.1 h
 --> n : x 1 - x 4 ≠ 0
 have a : DifferentiableAt ℝ (fun y:Space => ‖y‖) (x 1-x 4) := differentiableAt_id.norm ℝ n
 have c : HasFDerivAt (fun x:Cf => x 1-x 4) _ x := (hasFDerivAt_apply (𝕜:=ℝ) 1 x).fun_sub (hasFDerivAt_apply 4 x)
 --> c : HasFDerivAt (fun x => x 1 - x 4) (ContinuousLinearMap.proj 1 - ContinuousLinearMap.proj 4) x
 have b := a.hasFDerivAt.comp (f:=fun x:Cf => x 1-x 4) x c
 --> b : HasFDerivAt ((fun y => ‖y‖) ∘ fun x => x 1 - x 4) (fderiv ℝ (fun y => ‖y‖) (x 1 - x 4) ∘SL (ContinuousLinearMap.proj 1 - ContinuousLinearMap.proj 4)) x
 simp only [Function.comp_def] at b
 --> b : HasFDerivAt (fun x => ‖x 1 - x 4‖) … x
 refine ⟨b.differentiableAt,fun i k => ?_⟩
 --> i : Fin 5;  k : Fin 3
 have e := pd_norm k n; simp [pd] at e
 --> e : (fderiv ℝ (fun y => ‖y‖) (x 1 - x 4)) (unit k) = ((x 1).ofLp k - (x 4).ofLp k) / ‖x 1 - x 4‖
 rw [pd,b.fderiv]; /-> ⊢ (fderiv ℝ (fun y => ‖y‖) (x 1 - x 4) ∘SL (ContinuousLinearMap.proj 1 - ContinuousLinearMap.proj 4)) (unitOf i k) = … -/ fin_cases i <;> simp [unitOf,nv,e]
lemma loc {E} (be:bd E) (H:∀ h,Up E h) {w:ℝ→ℝ} (W:Weight fun x:Cf => w ‖x 1-x 4‖) {k η:ℝ} (η0:0 ≤ η) (m:Moll (fun r => T-1/2-ea E r) w k η) :
 ∃ ε>0,∀ ψ,Near ε ψ → mean (fun x => ga k ‖x 1-x 4‖) ψ ≤ mean (fun x => w ‖x 1-x 4‖) ψ+η*(1+16*K ψ)+1e-6 := by
 obtain ⟨g,j,j',gt,jm,⟨L,hL⟩,⟨M,hM⟩,wj,h⟩ := m
 --> g j j' : ℝ → ℝ;  gt : Tempered g;  jm : Measurable j;  L : ℝ;  hL : ∀ (r : ℝ), |j r| ≤ L;  M : ℝ
 --> hM : ∀ r ≥ 0, g r ≤ M;  wj : Weight fun y => j' ‖y‖
 --> h : ∀ r > 0, HasDerivAt g (-j r) r ∧ HasDerivAt j (j' r) r ∧ 0 ≤ g r ∧ ga k r ≤ (j' r + 2 * j r / r) / 4 - j r / 2 + g r * (fun r => T - 1 / 2 - ea E r) r + w r + η * (1 + 1 / r ^ 2)
 obtain ⟨N,N0,hN⟩ : ∃ N:ℝ,0<N ∧ M+1+1e6*L^2 ≤ N := ⟨max 1 _,by positivity,le_max_right _ _⟩
 refine ⟨1e-7/N,by positivity,fun ψ ⟨t,n,e⟩ => ?_⟩
 --> ψ : Cf → ℝ;  x✝ : Near (1e-7 / N) ψ;  t : Test ψ;  n : ∫ (x : Cf), ψ x ^ 2 = 1
 --> e : K ψ + mean V ψ + T ≤ 1e-7 / N
 have sj := Slow.of_bounded jm _ hL; have sg := gt.slow; have := kin_r t.trial
 --> sj : Slow j;  sg : Slow g;  this : Rapid (kin ψ)
 have g1 (x:Cf) : 1 ≤ N-g ‖x 1-x 4‖ := by nlinarith [hM _ (norm_nonneg (x 1-x 4)),sq_nonneg L]
 have th : Tempered fun x:Cf => √(N-g ‖x 1-x 4‖) := Tempered.sqrt (by fun_prop) one_pos g1
 have A := low ((fun f (h:Tempered f) => (by fun_prop : Trial fun x => f x*ψ x)) _ th)
 --> A : Pos fun x => kin (fun x => √(N - g ‖x 1 - x 4‖) * ψ x) x + V x * (√(N - g ‖x 1 - x 4‖) * ψ x) ^ 2 + T * (√(N - g ‖x 1 - x 4‖) * ψ x) ^ 2
 have B := upAll H t sg fun r p => (h r p).2.2.1
 --> B : Pos fun x => g ‖x 1 - x 4‖ * (kin ψ x - ds cr ψ x / 2 + (V x + 1 / ‖x 1 - x 4‖ + ea E ‖x 1 - x 4‖) * ψ x ^ 2)
 have G := dv (B:=fun r => g r/2+j r/4) (B':=fun r => -j r/2+j' r/4) (by fun_prop) (Weight.add (by fun_prop) (wj.div_const 4)) (fun r p => (((h r p).1.div_const 2).add ((h r p).2.1.div_const 4))) t
 --> G : Pos fun x => -(-j ‖x 1 - x 4‖ / 2 + j' ‖x 1 - x 4‖ / 4 + 2 * (g ‖x 1 - x 4‖ / 2 + j ‖x 1 - x 4‖ / 4) / ‖x 1 - x 4‖) * ψ x ^ 2 - 2 * (g ‖x 1 - x 4‖ / 2 + j ‖x 1 - x 4‖ / 4) * ψ x * ∑ k, nv 0 k (x 1 - x 4) * dt cr fun i => pd (unitOf i k) ψ x
 obtain ⟨U,hU⟩ : ∃ U:Cf→ℝ,∀ x,w ‖x 1-x 4‖=U x := ⟨_,fun _ => rfl⟩
 simp only [hU] at W ⊢
 --> W : Weight fun x => U x
 --> ⊢ mean (fun x => ga k ‖x 1 - x 4‖) ψ ≤ mean (fun x => U x) ψ + η * (1 + 16 * K ψ) + 1e-6
 have P := ((A.add B).add G).mono (g:=fun x => N*(kin ψ x+V x*ψ x^2+T*ψ x^2)+U x*ψ x^2+(η+5e-7)*ψ x^2+η*(1/‖x 1-x 4‖^2*ψ x^2)-ga k ‖x 1-x 4‖*ψ x^2) (by fun_prop) fun x p => by
  --> x : Cf;  p : ∀ (i j : Fin 5), i ≠ j → 0 < ‖x i - x j‖  ⊢ (long)
  have p := p 1 4 (by decide)
  --> p : 0 < ‖x 1 - x 4‖  ⊢ (long)
  obtain ⟨gd,_,g0,i⟩ := h _ p
  --> gd : HasDerivAt g (-j ‖x 1 - x 4‖) ‖x 1 - x 4‖;  left✝ : HasDerivAt j (j' ‖x 1 - x 4‖) ‖x 1 - x 4‖
  --> g0 : 0 ≤ g ‖x 1 - x 4‖
  --> i : ga k ‖x 1 - x 4‖ ≤ (j' ‖x 1 - x 4‖ + 2 * j ‖x 1 - x 4‖ / ‖x 1 - x 4‖) / 4 - j ‖x 1 - x 4‖ / 2 + g ‖x 1 - x 4‖ * (fun r => T - 1 / 2 - ea E r) ‖x 1 - x 4‖ + w ‖x 1 - x 4‖ + η * (1 + 1 / ‖x 1 - x 4‖ ^ 2)
  --> ⊢ (long)
  obtain ⟨d1,d2⟩ := pdr p
  --> d1 : DifferentiableAt ℝ (fun x => ‖x 1 - x 4‖) x
  --> d2 : ∀ (i : Fin 5) (k : Fin 3), pd (unitOf i k) (fun x => ‖x 1 - x 4‖) x = ![0, 1, 0, 0, -1] i * nv 0 k (x 1 - x 4)
  --> ⊢ (long)
  have g2 := one_pos.trans_le (g1 x)
  --> g2 : 0 < N - g ‖x 1 - x 4‖  ⊢ (long)
  have sd := (gd.const_sub N).sqrt g2.ne'
  --> sd : HasDerivAt (fun y => √(N - g y)) (- -j ‖x 1 - x 4‖ / (2 * √(N - g ‖x 1 - x 4‖))) ‖x 1 - x 4‖
  --> ⊢ (long)
  have d3 : DifferentiableAt ℝ (fun x:Cf => √(N-g ‖x 1-x 4‖)) x := sd.differentiableAt.comp (f:=fun x:Cf => ‖x 1-x 4‖) x d1
  have nn : nv 0 0 (x 1-x 4)^2+nv 0 1 (x 1-x 4)^2+nv 0 2 (x 1-x 4)^2=1 := by simp only [nv,sub_zero]; field_simp; /-> ⊢ (x 1 - x 4).ofLp 0 ^ 2 + (x 1 - x 4).ofLp 1 ^ 2 + (x 1 - x 4).ofLp 2 ^ 2 = ‖x 1 - x 4‖ ^ 2 -/ rw [ns]
  have KK (a n z s:ℝ) (p:Fin 5→ℝ) : kq (fun i => a*((![0,1,0,0,-1] i:ℝ)*n)*z+s*p i)=s^2*kq p+(a*s)*n*z*dt cr p+a^2*n^2*z^2/2 := by simp [kq,dt,cr,mu]; ring
  simp only [kin,ds,pd_mul d3 (t.smooth.differentiable (by simp) x),pd_comp (f:=fun x:Cf => ‖x 1-x 4‖) sd d1,d2,KK,mul_pow (√_) (ψ x),Real.sq_sqrt g2.le,←hU,Fin.sum_univ_three]
  clear sd d1 d2 d3
  generalize ‖x 1-x 4‖=r at *
  --> r : ℝ;  p : 0 < r;  gd : HasDerivAt g (-j r) r;  left✝ : HasDerivAt j (j' r) r;  g0 : 0 ≤ g r
  --> i : ga k r ≤ (j' r + 2 * j r / r) / 4 - j r / 2 + g r * (fun r => T - 1 / 2 - ea E r) r + w r + η * (1 + 1 / r ^ 2)
  --> g2 : 0 < N - g r  ⊢ (long)
  have s0 := Real.sqrt_pos.2 g2
  --> s0 : 0 < √(N - g r)  ⊢ (long)
  rw [show -(-j r)/(2*√(N-g r))*√(N-g r)=j r/2 by field_simp]
  have sm : (-(-j r)/(2*√(N-g r)))^2 ≤ 1e-6 := by
   rw [div_pow,mul_pow,Real.sq_sqrt g2.le,div_le_iff₀ (by positivity)]
   --> ⊢ (- -j r) ^ 2 ≤ 1e-6 * (2 ^ 2 * (N - g r))
   have := abs_le.1 (hL r); /-> this : -L ≤ j r ∧ j r ≤ L -/ nlinarith only [this.1,this.2,hN,hM r p.le,sq_nonneg L]
  generalize -(-j r)/(2*√(N-g r))=a at *
  --> a : ℝ;  sm : a ^ 2 ≤ 1e-6  ⊢ (long)
  have Q (k) := mul_nonneg g0 (sq_nonneg (dt cr (fun i => pd (unitOf i k) ψ x)+nv 0 k (x 1-x 4)*ψ x))
  --> Q : ∀ (k : Fin 3), 0 ≤ g r * ((dt cr fun i => pd (unitOf i k) ψ x) + nv 0 k (x 1 - x 4) * ψ x) ^ 2
  --> ⊢ (long)
  linear_combination (Q 0+Q 1+Q 2)/2+ψ x^2*(i+sm/2)+(a^2+g r)*ψ x^2/2*nn
 --> P : Pos fun x => N * (kin ψ x + V x * ψ x ^ 2 + T * ψ x ^ 2) + U x * ψ x ^ 2 + (η + 5e-7) * ψ x ^ 2 + η * (1 / ‖x 1 - x 4‖ ^ 2 * ψ x ^ 2) - ga k ‖x 1 - x 4‖ * ψ x ^ 2
 have P := P.p
 --> P : 0 ≤ ∫ (x : Cf), …
 simp (disch:=fun_prop) only [integral_add,integral_sub,integral_const_mul,n] at P
 --> P : 0 ≤ ((N * (((∫ (a : Cf), kin ψ a) + ∫ (a : Cf), V a * ψ a ^ 2) + T * 1) + ∫ (a : Cf), U a * ψ a ^ 2) + (η + 5e-7) * 1 + η * ∫ (a : Cf), 1 / ‖a 1 - a 4‖ ^ 2 * ψ a ^ 2) - ∫ (a : Cf), ga k ‖a 1 - a 4‖ * ψ a ^ 2
 have ha := hardy_pair t (i:=1) (j:=4) (by decide)
 --> ha : ∫ (x : Config 5), 1 / ‖x 1 - x 4‖ ^ 2 * ψ x ^ 2 ≤ 4 * ∫ (x : Config 5), gradSqOf 1 ψ x
 have hb : ∫ x,gradSqOf 1 ψ x ≤ 4*K ψ := by
  rw [K,←integral_const_mul]; refine integral_mono (by fun_prop) (by fun_prop) fun x => ?_
  --> x : Config 5  ⊢ gradSqOf 1 ψ x ≤ 4 * kin ψ x
  simp only [kin,gradSqOf,Finset.mul_sum]; refine Finset.sum_le_sum fun k _ => ?_
  --> h : ∀ r > 0, HasDerivAt g (-j r) r ∧ HasDerivAt j (j' r) r ∧ 0 ≤ g r ∧ ga k✝ r ≤ …
  --> P✝ : Pos fun x => N * (kin ψ x + V x * ψ x ^ 2 + T * ψ x ^ 2) + U x * ψ x ^ 2 + (η + 5e-7) * ψ x ^ 2 + η * (1 / ‖x 1 - x 4‖ ^ 2 * ψ x ^ 2) - ga k✝ ‖x 1 - x 4‖ * ψ x ^ 2
  --> P : 0 ≤ … - ∫ (a : Cf), ga k✝ ‖a 1 - a 4‖ * ψ a ^ 2;  k : Fin 3;  x✝ : k ∈ Finset.univ
  --> ⊢ pd (unitOf 1 k) ψ x ^ 2 ≤ 4 * kq fun i => pd (unitOf i k) ψ x
  have this (i) := sq_nonneg (pd (unitOf i k) ψ x)
  --> this : ∀ (i : Fin 5), 0 ≤ pd (unitOf i k) ψ x ^ 2
  simp only [kq,mu]; norm_num; /-> ⊢ pd (unitOf 1 k) ψ x ^ 2 ≤ 4 * (6126879186868209 / 10012064800000 * (pd (unitOf 0 k) ψ x ^ 2 / (9661 / 10) + pd (unitOf 1 k) ψ x ^ 2 / (183615267 / 100000) + (pd (unitOf 2 k) ψ x ^ 2 + pd (unitOf 3 k) ψ x ^ 2 + pd (unitOf 4 k) ψ x ^ 2) / (367048297 / 100000))) -/ linarith only [this 0,this 1,this 2,this 3,this 4]
 rw [le_div_iff₀ N0] at e
 --> e : (K ψ + mean V ψ + T) * N ≤ 1e-7
 simp only [mean,K] at e hb ⊢
 --> e : (((∫ (x : Cf), kin ψ x) + ∫ (x : Fin 5 → Space), V x * ψ x ^ 2) + T) * N ≤ 1e-7
 --> hb : ∫ (x : Config 5), gradSqOf 1 ψ x ≤ 4 * ∫ (x : Cf), kin ψ x
 --> ⊢ ∫ (x : Fin 5 → Space), ga k ‖x 1 - x 4‖ * ψ x ^ 2 ≤ (∫ (x : Fin 5 → Space), U x * ψ x ^ 2) + η * (1 + 16 * ∫ (x : Cf), kin ψ x) + 1e-6
 linear_combination P+e+η*(ha+4*hb)
def Goal (B:ℝ) := ∀ᶠ k in Filter.atTop,∃ ε>0,∀ ψ,Near ε ψ → ∃ j:Fin 5,(j=2 ∨ j=3 ∨ j=4) ∧ mean (fun x => ga k ‖x 1-x j‖) ψ ≤ B
lemma goal {E} (be:bd E) (H:∀ h,Up E h) {w:ℝ→ℝ} (W:Weight fun x:Cf => w ‖x 1-x 4‖) (m:∃ c≥0,∀ k≥1,Moll (fun r => T-1/2-ea E r) w k (c/k)) {s l z B} (G:Glob w s l z) (s0:0 ≤ s) (l0:0 ≤ l) (b:s*(1.00001*T+1e-5)+l*(1e-12+1e-5-1.99999*T)+3*z+1e-5 ≤ 3*B) : Goal B := by
 obtain ⟨c,c0,m⟩ := m
 --> c : ℝ;  c0 : c ≥ 0;  m : ∀ k ≥ 1, Moll (fun r => T - 1 / 2 - ea E r) w k (c / k)
 have lim := ((tendsto_const_nhds (x:=c)).div_atTop Filter.tendsto_id).mul_const (1+16*(1.00001*T+1e-5))
 --> lim : Filter.Tendsto (fun x => c / id x * (1 + 16 * (1.00001 * T + 1e-5))) Filter.atTop (nhds (0 * (1 + 16 * (1.00001 * T + 1e-5))))
 filter_upwards [Filter.eventually_ge_atTop 1,lim.eventually_le_const (u:=1e-6) (by norm_num)] with k k1 sm
 --> k : ℝ;  k1 : 1 ≤ k;  sm : c / id k * (1 + 16 * (1.00001 * T + 1e-5)) ≤ 1e-6
 --> ⊢ ∃ ε > 0, ∀ (ψ : Cf → ℝ), Near ε ψ → ∃ j, (j = 2 ∨ j = 3 ∨ j = 4) ∧ mean (fun x => ga k ‖x 1 - x j‖) ψ ≤ B
 have p : 0 ≤ c/k := by positivity
 obtain ⟨ε,e0,L⟩ := loc be H W p (m k k1)
 --> ε : ℝ;  e0 : ε > 0
 --> L : ∀ (ψ : Cf → ℝ), Near ε ψ → mean (fun x => ga k ‖x 1 - x 4‖) ψ ≤ mean (fun x => w ‖x 1 - x 4‖) ψ + c / k * (1 + 16 * K ψ) + 1e-6
 refine ⟨min ε 1e-12,by positivity,fun ψ n => ?_⟩
 --> ψ : Cf → ℝ;  n : Near (min ε 1e-12) ψ
 have n1 := n.mono (min_le_left _ _); have n2 := n.mono (min_le_right _ _)
 --> n1 : Near ε ψ;  n2 : Near 1e-12 ψ
 have v := (vir n2).1
 --> v : K ψ ≤ 1.00001 * T + 1e-5
 by_contra! no
 --> no : ∀ (j : Fin 5), j = 2 ∨ j = 3 ∨ j = 4 → B < mean (fun x => ga k ‖x 1 - x j‖) ψ  ⊢ False
 have J (j:Fin 5) (hj:j=2 ∨ j=3 ∨ j=4) : B ≤ mean (fun x => w ‖x 1-x j‖) ψ+2e-6 := by
  obtain ⟨φ,a,b,f,d,e⟩ := swp n.t hj
  --> φ : Cf → ℝ;  a : Test φ;  b : ∫ (x : Cf), φ x ^ 2 = ∫ (x : Cf), ψ x ^ 2;  f : K φ = K ψ
  --> d : mean V φ = mean V ψ
  --> e : ∀ (f : ℝ → ℝ), mean (fun x => f ‖x 1 - x 4‖) φ = mean (fun x => f ‖x 1 - x j‖) ψ
  have := L φ ⟨a,b.trans n.n,by rw [f,d]; /-> ⊢ K ψ + mean V ψ + T ≤ ε -/ exact n1.e⟩
  --> this : mean (fun x => ga k ‖x 1 - x 4‖) φ ≤ mean (fun x => w ‖x 1 - x 4‖) φ + c / k * (1 + 16 * K φ) + 1e-6
  rw [e,e,f] at this; dsimp only [id] at sm
  --> sm : c / k * (1 + 16 * (1.00001 * T + 1e-5)) ≤ 1e-6
  --> this : mean (fun x => ga k ‖x 1 - x j‖) ψ ≤ mean (fun x => w ‖x 1 - x j‖) ψ + c / k * (1 + 16 * K ψ) + 1e-6
  linarith [no j hj,mul_le_mul_of_nonneg_left v p]
 have := G ψ n.t; rw [n.n] at this
 --> this : mean (fun x => w ‖x 1 - x 2‖) ψ + mean (fun x => w ‖x 1 - x 3‖) ψ + mean (fun x => w ‖x 1 - x 4‖) ψ ≤ s * K ψ + l * mean V ψ + 3 * z * 1
 linarith [J 2 (by simp),J 3 (by simp),J 4 (by simp),mul_le_mul_of_nonneg_left v s0,mul_le_mul_of_nonneg_left n2.e l0,mul_le_mul_of_nonneg_left (vir n2).2 l0]
lemma goal0 {B} (h:T<0) : Goal B := .of_forall fun _ => ⟨1,one_pos,fun ψ n => by
 --> ⊢ ∃ j, (j = 2 ∨ j = 3 ∨ j = 4) ∧ mean (fun x => ga x✝ ‖x 1 - x j‖) ψ ≤ B
 have c : ContinuousAt (fun s:ℝ => s^2*K ψ+s*mean V ψ+T) 0 := by fun_prop
 obtain ⟨s,p,q⟩ := (c.eventually_lt_const (u:=0) (by simpa using h)).exists_gt
 --> s : ℝ;  p : 0 < s;  q : s ^ 2 * K ψ + s * mean V ψ + T < 0
 obtain ⟨φ,a,b,c,d,_⟩ := scale n.t p
 --> φ : Cf → ℝ;  a : Test φ;  b : ∫ (x : Cf), φ x ^ 2 = ∫ (x : Cf), ψ x ^ 2;  c : K φ = s ^ 2 * K ψ
 --> d : mean V φ = s * mean V ψ;  right✝ : ∀ (f : Cf → ℝ), mean (fun x => f fun i => s • x i) φ = mean f ψ
 have := low0 a; rw [b,c,d,n.n] at this; /-> this : 0 ≤ s ^ 2 * K ψ + s * mean V ψ + T * 1 -/ linarith⟩
lemma finish {B} (h:Goal B) : quantity∈Set.Icc 0 (mu^3/Real.pi*B) := by
 have m0 := mu0
 --> m0 : 0 < mu
 have L {f:ℝ→ℝ} {b} (h:∀ᶠ a in Filter.atTop,f a∈Set.Icc 0 b) : Filter.limsup f Filter.atTop∈Set.Icc 0 b :=
  ⟨Filter.le_limsup_of_frequently_le (h.mono fun _ h => h.1).frequently ⟨b,h.mono fun _ h => h.2⟩,Filter.limsup_le_of_le (Filter.isCoboundedUnder_le_of_eventually_le _ (h.mono fun _ h => h.1)) (h.mono fun _ h => h.2)⟩
 apply L
 --> ⊢ ∀ᶠ (a : ℝ) in Filter.atTop, particles.groundValue (mean fun x => √(a / Real.pi) ^ 3 * Real.exp (-a * ‖x 1 - x 4‖ ^ 2)) ∈ Set.Icc 0 (mu ^ 3 / Real.pi * B)
 filter_upwards [(Real.tendsto_sqrt_atTop.atTop_div_const m0).eventually h,Filter.eventually_ge_atTop 0] with a ⟨ε,e0,H⟩ a0
 --> a ε : ℝ;  e0 : ε > 0
 --> H : ∀ (ψ : Cf → ℝ), Near ε ψ → ∃ j, (j = 2 ∨ j = 3 ∨ j = 4) ∧ mean (fun x => ga (√a / mu) ‖x 1 - x j‖) ψ ≤ B
 --> a0 : 0 ≤ a
 rw [groundValue_eq_liminf]
 --> ⊢ Filter.liminf … (nearGround particles) ∈ Set.Icc 0 (mu ^ 3 / Real.pi * B)
 refine liminf_mem (.of_forall fun ψ => integral_nonneg fun x => by dsimp; positivity) (Filter.frequently_iff.2 fun {U} hU => ?_)
 --> U : Set (Config 5 → ℝ);  hU : U ∈ nearGround particles
 --> ⊢ ∃ x ∈ U, mean (fun x => √(a / Real.pi) ^ 3 * Real.exp (-a * ‖x 1 - x 4‖ ^ 2)) x ≤ mu ^ 3 / Real.pi * B
 obtain ⟨δ,d0,hd⟩ := eventually_nearGround.1 hU
 --> δ : ℝ;  d0 : δ > 0
 --> hd : ∀ (ψ : (Fin 5 → Space) → ℝ), particles.IsState ψ → particles.energy ψ ≤ particles.groundEnergy + δ → U ψ
 have := reg.neBot
 --> this : (nearGround particles).NeBot
 obtain ⟨ψ,⟨st,e1⟩,_,e2⟩ := ((nearGround_state (S:=particles) (lt_add_of_pos_right _ d0)).and (nearGround_state (lt_add_of_pos_right _ (mul_pos m0 e0)))).exists
 --> ψ : (Fin 5 → Space) → ℝ;  st : particles.IsState ψ
 --> e1 : particles.energy ψ < particles.groundEnergy + δ;  left✝ : particles.IsState ψ
 --> e2 : particles.energy ψ < particles.groundEnergy + mu * ε
 have t : Test ψ := ⟨st.1,st.2.1⟩
 rw [en t.trial] at e1 e2
 --> e1 : K ψ / mu + mean V ψ < particles.groundEnergy + δ
 --> e2 : K ψ / mu + mean V ψ < particles.groundEnergy + mu * ε
 obtain ⟨φ,t1,n1,k1,v1,f1⟩ := scale t (inv_pos.2 m0)
 --> φ : Cf → ℝ;  t1 : Test φ;  n1 : ∫ (x : Cf), φ x ^ 2 = ∫ (x : Cf), ψ x ^ 2;  k1 : K φ = mu⁻¹ ^ 2 * K ψ
 --> v1 : mean V φ = mu⁻¹ * mean V ψ
 --> f1 : ∀ (f : Cf → ℝ), mean (fun x => f fun i => mu⁻¹ • x i) φ = mean f ψ
 obtain ⟨j,hj,b⟩ := H φ ⟨t1,n1.trans st.2.2.2,by rw [k1,v1,T]; norm_num [mu] at e2 ⊢; /-> e2 : K ψ / (6126879186868209 / 5006032400000) + mean V ψ < particles.groundEnergy + 6126879186868209 / 5006032400000 * ε  ⊢ 25060360389849760000000000 / 37538648570478845899149534867681 * K ψ + 5006032400000 / 6126879186868209 * mean V ψ + -particles.groundEnergy / (6126879186868209 / 5006032400000) ≤ ε -/ linarith only [e2]⟩
 --> j : Fin 5;  hj : j = 2 ∨ j = 3 ∨ j = 4;  b : mean (fun x => ga (√a / mu) ‖x 1 - x j‖) φ ≤ B
 obtain ⟨χ,t2,n2,k2,v2,f2⟩ := swp t hj
 --> χ : Cf → ℝ;  t2 : Test χ;  n2 : ∫ (x : Cf), χ x ^ 2 = ∫ (x : Cf), ψ x ^ 2;  k2 : K χ = K ψ
 --> v2 : mean V χ = mean V ψ
 --> f2 : ∀ (f : ℝ → ℝ), mean (fun x => f ‖x 1 - x 4‖) χ = mean (fun x => f ‖x 1 - x j‖) ψ
 refine ⟨χ,hd χ ⟨t2.1,t2.2,alw _,n2.trans st.2.2.2⟩ (by rw [en t2.trial,k2,v2]; exact e1.le),le_trans (le_of_eq ?_) (mul_le_mul_of_nonneg_left b (by positivity))⟩
 --> ⊢ mean … χ = mu ^ 3 / Real.pi * mean (fun x => ga (√a / mu) ‖x 1 - x j‖) φ
 rw [f2 fun r => √(a/Real.pi)^3*Real.exp (-a*r^2),←f1]
 --> ⊢ mean (fun x => √(a / Real.pi) ^ 3 * Real.exp (-a * ‖(fun i => mu⁻¹ • x i) 1 - (fun i => mu⁻¹ • x i) j‖ ^ 2)) φ = …
 simp only [mean,←smul_sub,norm_smul,Real.norm_of_nonneg (inv_pos.2 m0).le]
 --> ⊢ ∫ (x : Fin 5 → Space), √(a / Real.pi) ^ 3 * Real.exp (-a * (mu⁻¹ * ‖x 1 - x j‖) ^ 2) * φ x ^ 2 = mu ^ 3 / Real.pi * ∫ (x : Fin 5 → Space), ga (√a / mu) ‖x 1 - x j‖ * φ x ^ 2
 rw [←integral_const_mul]; congr 1; funext x
 --> x : Fin 5 → Space  ⊢ … = mu ^ 3 / Real.pi * (ga (√a / mu) ‖x 1 - x j‖ * φ x ^ 2)
 rw [ga,show -(√a/mu)^2*‖x 1-x j‖^2= -a*(mu⁻¹*‖x 1-x j‖)^2 by rw [div_pow,Real.sq_sqrt a0]; ring,Real.sqrt_div a0,div_pow,pow_succ (√Real.pi),Real.sq_sqrt Real.pi_pos.le]
 --> ⊢ √a ^ 3 / (Real.pi * √Real.pi) * … * φ x ^ 2 = mu ^ 3 / Real.pi * ((√a / mu) ^ 3 / √Real.pi * Real.exp (-a * (mu⁻¹ * ‖x 1 - x j‖) ^ 2) * φ x ^ 2)
 field_simp
end
end Z
end

-- Module O
section
namespace Z
open QM
def wv (l l1 κ κ3:ℚ) (a b:Ex) := wf κ3 (wf κ (a-C l*b) (C (2*l1)*.X*b)) (C (l/3)*.X*b*(C 1+C (κ^2)*.X*.X))
lemma wv_p {l l1 κ κ3 a b r} (h:ck (wv l l1 κ κ3 a b)) (p:0<r) : ev b r*r*vv l l1 κ κ3 r ≤ ev a r := by
 have := wf_p (ck_e h p); simp [wf_e] at this
 --> this : 0 ≤ (ev a r - ↑l * ev b r + 2 * ↑l1 * r * ev b r * F (↑κ) r) * (1 + (↑κ * r) ^ 2) + ↑l / 3 * r * ev b r * (1 + ↑κ ^ 2 * r * r) * F (↑κ3) r
 apply le_of_mul_le_mul_right (a:=1+(κ*r)^2) _ (by positivity)
 --> ⊢ ev b r * r * vv (↑l) (↑l1) (↑κ) (↑κ3) r * (1 + (↑κ * r) ^ 2) ≤ ev a r * (1 + (↑κ * r) ^ 2)
 unfold vv; /-> ⊢ ev b r * r * (↑l * (1 / r - F (↑κ3) r / 3) - 2 * ↑l1 * F (↑κ) r) * (1 + (↑κ * r) ^ 2) ≤ ev a r * (1 + (↑κ * r) ^ 2) -/ linear_combination this+l*ev b r*(1+(κ*r)^2)*mul_inv_cancel₀ p.ne'
noncomputable def bg (e:Ex) := ck (C 1e12-e)
lemma bg_e {e r} (h:bg e) (p:0<r) : ev e r ≤ 1e12 := by simpa using ck_e h p
lemma gcase {E} (be:bd E) (H:∀ h,Up E h) (k1 k2 l1 l2 κ1 κ2 κ3 c1 c2 lo:ℚ) (a1 a2 u:Ex) (s B:ℝ)
 (X:let P:=u-.X*D u; let p:=P*(C 1+C 2*.X*.t 0 100); let z:=D p-C 2*p
  (0<k1 ∧ bd a1 ∧ bd (D a1)) ∧ (0<k2 ∧ bd a2 ∧ bd (D a2)) ∧ ck (wv (l1+l2) l2 κ2 κ3 (bar k2 a2+C c2*.X) (C 1)) ∧
  (∀ e∈[u,p,D p],bg e ∧ bg (C 0-e)) ∧ ck P ∧ ck (p-C 1+C 1e12*.X*.X*.X*.X) ∧ ck (C 1e12*.X-z) ∧
  ∀ θ∈[(1:ℚ),1.02],ck u ∧ ck (wv (l1+l2) l1 κ1 κ3 (C 0.25*z+.X*(bar k1 a1+C c1*.X+(C (lo-0.5)-E)*C θ*u)) .X))
 (a b c d e f:Fin 5→ℝ)
 (h:(a 1-a 2=1 ∧ b 1-b 3=1 ∧ c 1-c 4=1 ∧ d 0-d 2=1 ∧ e 0-e 3=1 ∧ f 0-f 4=1 ∧ (0:ℝ) ≤ l1 ∧ (0:ℝ) ≤ l2 ∧ (0:ℝ) ≤ κ1 ∧ (0:ℝ) ≤ κ2 ∧ (0:ℝ) ≤ κ3) ∧ 0 ≤ s)
 (q:∀ p,k1*(dt a p^2+dt b p^2+dt c p^2)+k2*(dt d p^2+dt e p^2+dt f p^2) ≤ s*kq p)
 (hl:lo ≤ T) (hb:s*(1.00001*T+1e-5)+(l1+l2)*(1e-12+1e-5-1.99999*T)+3*(c1+c2)+1e-5 ≤ 3*B) : Goal B := by
 extract_lets P p z at X
 --> P p z : Ex
 obtain ⟨x1,x2,x3,x4,x5,x6,x7,x8⟩ := X
 --> x1 : 0 < k1 ∧ bd a1 = true ∧ bd (D a1) = true;  x2 : 0 < k2 ∧ bd a2 = true ∧ bd (D a2) = true
 --> x3 : ck (wv (l1 + l2) l2 κ2 κ3 (bar k2 a2 + C c2 * Ex.X) (C 1)) = true
 --> x4 : ∀ e ∈ [u, p, D p], bg e = true ∧ bg (C 0 - e) = true;  x5 : ck P = true
 --> x6 : ck (p - C 1 + C 1e12 * Ex.X * Ex.X * Ex.X * Ex.X) = true;  x7 : ck (C 1e12 * Ex.X - z) = true
 --> x8 : ∀ θ ∈ [1, 1.02], ck u = true ∧ ck (wv (l1 + l2) l1 κ1 κ3 (C 0.25 * z + Ex.X * (bar k1 a1 + C c1 * Ex.X + (C (lo - 0.5) - E) * C θ * u)) Ex.X) = true
 have s1 := ea_s x1.2.1; have s2 := ea_s x1.2.2
 --> s1 : Slow (ea a1);  s2 : Slow (ea (D a1))
 let w (r:ℝ) := k1*(ea (D a1) r+2*ea a1 r/r-ea a1 r^2)-vv (l1+l2) l1 κ1 κ3 r+c1
 have W (j:Fin 5) : Weight fun x:Cf => w ‖x 1-x j‖ := by simp only [w,vv]; /-> ⊢ Weight fun x => ↑k1 * (ea (D a1) ‖x 1 - x j‖ + 2 * ea a1 ‖x 1 - x j‖ / ‖x 1 - x j‖ - ea a1 ‖x 1 - x j‖ ^ 2) - ((↑l1 + ↑l2) * (1 / ‖x 1 - x j‖ - F ↑κ3 ‖x 1 - x j‖ / 3) - 2 * ↑l1 * F ↑κ1 ‖x 1 - x j‖) + ↑c1 -/ fun_prop
 have G := glob (k1:=k1) (y0:=c1) (l1:=l1) (l2:=l2) (κ1:=κ1) (κ3:=κ3) W (by
   --> ⊢ One ↑k1 fun y => w ‖y‖ + vv (↑l1 + ↑l2) ↑l1 ↑κ1 ↑κ3 ‖y‖ - ↑c1
   convert one_rad (k:=k1) (by exact_mod_cast x1.1) x1.2.1 x1.2.2 using 2; simp only [w]; /-> x✝ : Space  ⊢ ↑k1 * (ea (D a1) ‖x✝‖ + 2 * ea a1 ‖x✝‖ / ‖x✝‖ - ea a1 ‖x✝‖ ^ 2) - vv (↑l1 + ↑l2) ↑l1 ↑κ1 ↑κ3 ‖x✝‖ + ↑c1 + vv (↑l1 + ↑l2) ↑l1 ↑κ1 ↑κ3 ‖x✝‖ - ↑c1 = ↑k1 * (ea (D a1) ‖x✝‖ + 2 * ea a1 ‖x✝‖ / ‖x✝‖ - ea a1 ‖x✝‖ ^ 2) -/ ring)
  (one_bar x2 (fun r => vv (l1+l2) l2 κ2 κ3 r-c2) (by unfold vv; fun_prop) fun r r0 => by have := wv_p x3 r0; simp at this; linarith only [this]) a b c d e f h.1 q
 --> G : Glob w s (↑l1 + ↑l2) (↑c1 + ↑c2)
 have ab (e) (he:e∈[u,p,D p]) (r) (r0:0<r) : |ev e r| ≤ 1e12 := abs_le'.2 ⟨bg_e (x4 e he).1 r0,by simpa using bg_e (x4 e he).2 r0⟩
 have sl (e) (he:e∈[u,p,D p]) : Slow (ea e) := .of_bounded (by unfold ea; fun_prop) (max 1e12 |ea e 0|) fun r => by
  --> h : (a 1 - a 2 = 1 ∧ b 1 - b 3 = 1 ∧ c 1 - c 4 = 1 ∧ d 0 - d 2 = 1 ∧ e✝ 0 - e✝ 3 = 1 ∧ …) ∧ 0 ≤ s
  --> q : ∀ (p : Fin 5 → ℝ), … + ↑k2 * (dt d p ^ 2 + dt e✝ p ^ 2 + dt f p ^ 2) ≤ s * kq p;  e : Ex
  --> he : e ∈ [u, p, D p];  r : ℝ  ⊢ |ea e r| ≤ max 1e12 |ea e 0|
  by_cases h:r=0
  --> h : r = 0
  · simp [h]
  --> h : ¬r = 0
  · exact le_max_of_le_left (ab e he _ (abs_pos.2 h))
 obtain ⟨Q,hQ⟩ := bd_e be
 --> Q : ℝ;  hQ : ∀ (x : ℝ), 0 ≤ x → |ev E x| ≤ Q
 refine goal be H (W 4) (moll (u:=u) (P:=P) (p:=p) (L:=1e12) (Q:=|T-1/2|+Q) (by norm_num) (fun r _ => (abs_sub _ _).trans (add_le_add le_rfl (hQ _ (abs_nonneg r)))) (fun r r0 => ?_) (sl _ (by simp)) (sl _ (by simp)) fun r r0 θ hθ => ?_) G h.2 (add_nonneg h.1.2.2.2.2.2.2.1 h.1.2.2.2.2.2.2.2.1) hb
 --> r : ℝ;  r0 : r > 0
 --> ⊢ ev P r = ev u r - r * ev (D u) r ∧ |ev u r| ≤ 1e12 ∧ 0 ≤ ev P r ∧ ev P r ≤ ev p r ∧ ev p r ≤ 1.02 * ev P r ∧ ev p r ≤ 1e12 ∧ 1 - 1e12 * r ^ 4 ≤ ev p r ∧ ev (D p) r - 2 * ev p r ≤ 1e12 * r
 · have P0 := ck_e x5 r0
   --> P0 : 0 ≤ ev P r
   have i := ck_e x6 r0; have j := ck_e x7 r0
   --> i : 0 ≤ ev (p - C 1 + C 1e12 * Ex.X * Ex.X * Ex.X * Ex.X) r;  j : 0 ≤ ev (C 1e12 * Ex.X - z) r
   simp only [z,ev_add,ev_sub,ev_mul,ev_C,ev_X] at i j; push_cast at i j
   --> i : 0 ≤ ev p r - 1 + 1e12 * r * r * r * r;  j : 0 ≤ 1e12 * r - (ev (D p) r - 2 * ev p r)
   have ep : ev p r=ev P r*(1+2*r/(1+100*r)) := by simp [p,ev,div_eq_mul_inv]
   have y0 : 0 ≤ 2*r/(1+100*r) := by positivity
   have y1 : 2*r/(1+100*r) ≤ 0.02 := by rw [div_le_iff₀ (by positivity)]; /-> ⊢ 2 * r ≤ 2e-2 * (1 + 100 * r) -/ linarith
   exact ⟨by simp [P],ab u (by simp) r r0,P0,by nlinarith only [ep,y0,P0],by nlinarith only [ep,y1,P0],le_of_abs_le (ab p (by simp) r r0),by linarith only [i],by linarith only [j]⟩
 --> r : ℝ;  r0 : r > 0;  θ : ℝ;  hθ : θ ∈ [1, 1.02]
 --> ⊢ 0 ≤ (ev (D p) r - 2 * ev p r) / 4 / r ^ 2 + w r + (T - 1 / 2 - ea E r) * (θ * (ev u r / r))
 · obtain ⟨t,ht,rfl,t0⟩ : ∃ t∈[(1:ℚ),1.02],θ=t ∧ (0:ℝ) ≤ t := by
    simp at hθ; /-> hθ : θ = 1 ∨ θ = 1.02 -/ rcases hθ with rfl|rfl <;> norm_num
   --> ⊢ 0 ≤ (ev (D p) r - 2 * ev p r) / 4 / r ^ 2 + w r + (T - 1 / 2 - ea E r) * (↑t * (ev u r / r))
   have u0 := ck_e (x8 t ht).1 r0
   --> u0 : 0 ≤ ev u r
   have i := wv_p (x8 t ht).2 r0
   --> i : ev Ex.X r * r * vv (↑(l1 + l2)) (↑l1) (↑κ1) (↑κ3) r ≤ ev (C 0.25 * z + Ex.X * (bar k1 a1 + C c1 * Ex.X + (C (lo - 0.5) - E) * C t * u)) r
   simp only [z,bar,ev_add,ev_sub,ev_mul,ev_C,ev_X] at i; push_cast at i
   --> i : r * r * vv (↑l1 + ↑l2) (↑l1) (↑κ1) (↑κ3) r ≤ 0.25 * (ev (D p) r - 2 * ev p r) + r * (↑k1 * (r * (ev (D a1) r - ev a1 r * ev a1 r) + 2 * ev a1 r) + ↑c1 * r + (↑lo - 0.5 - ev E r) * ↑t * ev u r)
   simp only [w,ea_e _ r0.le]
   --> ⊢ 0 ≤ … + (↑k1 * (ev (D a1) r + 2 * ev a1 r / r - ev a1 r ^ 2) - vv (↑l1 + ↑l2) (↑l1) (↑κ1) (↑κ3) r + ↑c1) + (T - 1 / 2 - ev E r) * (↑t * (ev u r / r))
   linear_combination (norm:=skip) (1/r^2)*i+(t*ev u r/r)*hl
   --> ⊢ 0 + (1 / r ^ 2 * (0.25 * (ev (D p) r - 2 * ev p r) + r * (↑k1 * (r * (ev (D a1) r - ev a1 r * ev a1 r) + 2 * ev a1 r) + ↑c1 * r + (↑lo - 0.5 - ev E r) * ↑t * ev u r)) + ↑t * ev u r / r * T) - (… + (1 / r ^ 2 * (r * r * vv (↑l1 + ↑l2) (↑l1) (↑κ1) (↑κ3) r) + ↑t * ev u r / r * ↑lo)) ≤ 0
   apply le_of_eq; field_simp; ring
def sm : List (ℚ×ℕ×ℕ) → Ex | [] => .c 0 | (c,m,n)::l => .c c.num*.t m n+sm l
def ho : List ℤ → Ex | [] => .c 0 | a::l => .c a+.t 0 1*ho l
lemma dtv (a b c d e:ℝ) (p) : dt ![a,b,c,d,e] p=a*p 0+b*p 1+c*p 2+d*p 3+e*p 4 := rfl
end Z
end

-- Module P
section
namespace Z
def EE : Ex := (C 1e-6*sm [(53406558,0,0),(-2540963632,7,1),(2242108100,3,1),(-986596462,1,1),(53116,3,3),(373322934,0,1),(-528943846,1,3),(93171609,0,2),(-4791641,0,4),(301021,0,8)])
lemma hE : bd EE ∧ ck (D EE) := (by decide +kernel)
lemma u0 : Up EE (0:ℚ) := up0 _
lemma u1 : Up EE (1/250:ℚ) := up1 (e:=560147/1000000) hE u0 (cell (cen (16055077/25000000) (1) (213/1000) (276349/1000000) (C 1e-6*sm [(117459,0,0),(-7538528,7,1),(15984512,3,1),(-7077882,1,1),(1410601,0,1),(-264283,0,2)]) (by decide +kernel)) (dip0 (k:=36701433/500000000) (θ:=0) (κ:=0) (e:=253/100000) (by norm_num) (250000000000000/1346995184253489) (by norm_num)) (dip0 (k:=2338291/31250000) (θ:=0) (κ:=0) (e:=2389/1000000) (by norm_num) (976562500000/5467604800681) (by norm_num)) ![13132577/20000000,409929/100000000,-6867423/20000000,16439131/100000000,409929/100000000] ![13132577/20000000,409929/100000000,16439131/100000000,-6867423/20000000,409929/100000000] ![-7047731/20000000,11244939/20000000,-8755061/20000000,-31300603/100000000,11244939/20000000] ![-7047731/20000000,11244939/20000000,-31300603/100000000,-8755061/20000000,11244939/20000000] ![5973633/12500000,-6526367/12500000,16437727/50000000,16437727/50000000,-6526367/12500000] (by simp only [Matrix.cons_val]; norm_num) (by intro p; simp only [cr,dtv,kq,mu]; linear_combination (13395984092862029821595003365845167/302270493852500000000000000000000000)*sq_nonneg ((1)*p 0+(1030018439359043939810623474299909/1030460314835540755507307951218859)*p 1+(13390238868792132390504201952616602/13395984092862029821595003365845167)*p 2+(13390238868792132390504201952616602/13395984092862029821595003365845167)*p 3+(1030018439359043939810623474299909/1030460314835540755507307951218859)*p 4)+(112608662713793349341880755214842350653087846584414806421889637693/5043692745550136436688500565068306319922634496843750000000000000000000)*sq_nonneg ((1)*p 1+(95805942672769502728769249443551779428489104475783456477764163891/112608662713793349341880755214842350653087846584414806421889637693)*p 2+(95805942672769502728769249443551779428489104475783456477764163891/112608662713793349341880755214842350653087846584414806421889637693)*p 3+(1)*p 4)+(359005286750001203885202469015711229335224043543778673612241485240726469811070011574771348371/45802462392856116488935366175285043671248412253884550799001242135627814322500000000000000000000000)*sq_nonneg ((1)*p 2+(130031059788752162792225015788248821090730632309342552722801203486550826746254048936459214765/359005286750001203885202469015711229335224043543778673612241485240726469811070011574771348371)*p 3+(0)*p 4)+(597589030395797969735701…(117 characters)/877535203731346057953285…(122 characters))*sq_nonneg ((1)*p 3+(0)*p 4)+(0)*sq_nonneg ((0)*p 4))) (by decide +kernel)
lemma u2 : Up EE (3/500:ℚ) := …  -- left out, as it's much like another proof
lemma u3 : Up EE (9/1000:ℚ) := up1 (e:=551679/1000000) hE u2 (cell (cen (644451703/1000000000) (1) (213/1000) (275389/1000000) (C 1e-6*sm [(148984,0,0),(-9361504,7,1),(17528168,3,1),(-7659740,1,1),(1534624,0,1),(-289661,0,2)]) (by decide +kernel)) (dip (17471097/200000000) (0) (17599/500) (3/10000) (3/500) (9/1000) (-10763/250000) (-4333/1000000) (979/1000000) (0) (C 1e-6*sm [(9,0,0),(1336,7,1),(264,1,1),(37189,0,1),(1888901,0,2),(21498,0,4),(28,0,16)]) (by decide +kernel)) (dip … (the rest is mostly numbers)

-- Left out here: 162 repetitive declarations (u4, u5, u6, …, uu).
noncomputable def BB : ℝ := 231053/200000
lemma g0 (l:0 ≤ T) (h:T ≤ 4/5) : Goal BB := gcase hE.1 uu (7022055621/5000000000) (8149610557/10000000000) (1/100000) (1/100000) (9/500) (77/1000) (9/500) (9433/1000000) (101/1000000) (0) (C 1e-6*sm [(-81520,0,0),(53364768,7,1),(-130849424,3,1),(190014772,1,1),(-202435428,0,1),(300650946,0,2),(-257701887,0,4),(94858134,0,8),(1485229,0,32)]) (C 1e-6*sm [(62,0,0),(143360,7,1),(445072,3,1),(70484,1,1),(13570,0,1),(18828,0,2)]) (Ex.t 0 1*.t 0 1*.t 0 1*(C 1+C 1e-6*.X*.t 0 1*(sm … (the rest is mostly numbers)
lemma g1 (l:4/5 ≤ T) (h:T ≤ 11/10) : Goal BB := …  -- left out, as it's much like another proof
lemma g2 (l:11/10 ≤ T) (h:T ≤ 5/4) : Goal BB := …  -- left out, as it's much like another proof
lemma g3 (l:5/4 ≤ T) (h:T ≤ 53/40) : Goal BB := …  -- left out, as it's much like another proof
lemma g4 (l:53/40 ≤ T) (h:T ≤ 11/8) : Goal BB := …  -- left out, as it's much like another proof
lemma g5 (l:11/8 ≤ T) (h:T ≤ 57/40) : Goal BB := …  -- left out, as it's much like another proof
lemma g6 (l:57/40 ≤ T) (h:T ≤ 117/80) : Goal BB := …  -- left out, as it's much like another proof
lemma g7 (l:117/80 ≤ T) (h:T ≤ 121/80) : Goal BB := …  -- left out, as it's much like another proof
lemma g8 (l:121/80 ≤ T) (h:T ≤ 63/40) : Goal BB := …  -- left out, as it's much like another proof
lemma g9 (l:63/40 ≤ T) (h:T ≤ 33/20) : Goal BB := …  -- left out, as it's much like another proof
lemma g10 (l:33/20 ≤ T) (h:T ≤ 9/5) : Goal BB := …  -- left out, as it's much like another proof
lemma g11 (l:9/5 ≤ T) (h:T ≤ 7/2) : Goal BB := …  -- left out, as it's much like another proof
lemma g12 (l:7/2 ≤ T)  : Goal BB := …  -- left out, as it's much like another proof
lemma gg : Goal BB := by
 rcases lt_or_ge T 0 with h|l0
 --> h : T < 0
 · exact goal0 h
 --> l0 : 0 ≤ T
 refine (le_total T (4/5)).elim (g0 l0) fun l1 => ?_
 --> l1 : 4 / 5 ≤ T
 refine (le_total T (11/10)).elim (g1 l1) fun l2 => ?_
 --> l2 : 11 / 10 ≤ T
 refine (le_total T (5/4)).elim (g2 l2) fun l3 => ?_
 --> l3 : 5 / 4 ≤ T
 refine (le_total T (53/40)).elim (g3 l3) fun l4 => ?_
 --> l4 : 53 / 40 ≤ T
 refine (le_total T (11/8)).elim (g4 l4) fun l5 => ?_
 --> l5 : 11 / 8 ≤ T
 refine (le_total T (57/40)).elim (g5 l5) fun l6 => ?_
 --> l6 : 57 / 40 ≤ T
 refine (le_total T (117/80)).elim (g6 l6) fun l7 => ?_
 --> l7 : 117 / 80 ≤ T
 refine (le_total T (121/80)).elim (g7 l7) fun l8 => ?_
 --> l8 : 121 / 80 ≤ T
 refine (le_total T (63/40)).elim (g8 l8) fun l9 => ?_
 --> l9 : 63 / 40 ≤ T
 refine (le_total T (33/20)).elim (g9 l9) fun l10 => ?_
 --> l10 : 33 / 20 ≤ T
 refine (le_total T (9/5)).elim (g10 l10) fun l11 => ?_
 --> l11 : 9 / 5 ≤ T
 refine (le_total T (7/2)).elim (g11 l11) fun l12 => ?_
 --> l12 : 7 / 2 ≤ T
 exact g12 l12
end Z
theorem main : Facts → Claim (0) ∧ ¬Claim (674169059) := by
 intro _
 --> a✝ : Facts
 have h := Z.finish Z.gg
 --> h : quantity ∈ Set.Icc 0 (Z.mu ^ 3 / Real.pi * Z.BB)
 refine ⟨h.1,not_le.2 (h.2.trans_lt ?_)⟩
 --> ⊢ Z.mu ^ 3 / Real.pi * Z.BB < 674169059
 rw [div_mul_eq_mul_div,div_lt_iff₀ Real.pi_pos]
 --> ⊢ Z.mu ^ 3 * Z.BB < 674169059 * Real.pi
 norm_num [Z.mu,Z.BB]; /-> ⊢ 53140980351969181244359942550232578474973501543025437 / 25090595213452905938444800000000000000000000 < 674169059 * Real.pi -/ linarith [Real.pi_gt_d6]
end
```
